# Be₂BH₅: electrostatic potential: bounds proved in Lean

## Problem

I want rigorous lower and upper bounds on the electrostatic potential at a point in the ground state of the cluster Be₂BH₅. That is the mean potential of the nuclei and the electrons together at (-4.3, -3.4, -1.1), in atomic units. The Hamiltonian is the nonrelativistic Coulomb one, with fixed point nuclei, whose positions the Lean file below gives in bohr. If the lowest level is degenerate, I want the least value over its real wave functions.

## Result

The exact value is between -3.580220 and 1.689624.

## The claim in Lean 4

```lean
import Mathlib

open MeasureTheory

abbrev Space := EuclideanSpace ℝ (Fin 3)

/-- `N` quantum particles: their masses, their potential energy, and a condition on their wave function. -/
structure Particles (N : ℕ) where
  mass : Fin N → ℝ
  potential : (Fin N → Space) → ℝ
  Allowed : ((Fin N → Space) → ℝ) → Prop

def Particles.IsState {N : ℕ} (S : Particles N) (ψ : (Fin N → Space) → ℝ) : Prop :=
  ContDiff ℝ (⊤ : ℕ∞) ψ ∧ HasCompactSupport ψ ∧ S.Allowed ψ ∧ ∫ x, ψ x ^ 2 = 1

noncomputable def kinetic {N : ℕ} (mass : Fin N → ℝ) (ψ : (Fin N → Space) → ℝ)
    (x : Fin N → Space) : ℝ :=
  ∑ i, ∑ k, fderiv ℝ ψ x (Pi.single i (EuclideanSpace.single k 1)) ^ 2 / (2 * mass i)

noncomputable def Particles.energy {N : ℕ} (S : Particles N) (ψ : (Fin N → Space) → ℝ) : ℝ :=
  ∫ x, (kinetic S.mass ψ x + S.potential x * ψ x ^ 2)

noncomputable def Particles.groundEnergy {N : ℕ} (S : Particles N) : ℝ :=
  sInf (S.energy '' {ψ | S.IsState ψ})

/-- The Pauli principle for electrons, of which the first `up` have spin up and the rest spin down. -/
def Pauli {N : ℕ} (up : ℕ) (ψ : (Fin N → Space) → ℝ) : Prop :=
  ∀ i j : Fin N, i ≠ j → (i.val < up ↔ j.val < up) → ∀ x, ψ (x ∘ Equiv.swap i j) = -ψ x

/-- The Coulomb energy of electrons at `x`, among nuclei given as (charge, position). -/
noncomputable def coulomb {N : ℕ} (nuclei : List (ℝ × Space)) (x : Fin N → Space) : ℝ :=
  ∑ i, ((∑ j ∈ Finset.Iio i, 1 / ‖x i - x j‖) - (nuclei.map fun n => n.1 / ‖x i - n.2‖).sum)

/-- The Coulomb repulsion of the nuclei, with each pair counted once. -/
noncomputable def nuclearRepulsion : List (ℝ × Space) → ℝ
  | [] => 0
  | n :: rest => (rest.map fun m => n.1 * m.1 / ‖n.2 - m.2‖).sum + nuclearRepulsion rest

/-- `N` electrons, `up` of them with spin up, among fixed nuclei. -/
noncomputable def molecule (N up : ℕ) (nuclei : List (ℝ × Space)) : Particles N where
  mass _ := 1
  potential x := coulomb nuclei x + nuclearRepulsion nuclei
  Allowed := Pauli up

/-- The same particles, with a further condition on their wave function. -/
def Particles.restrict {N : ℕ} (S : Particles N) (P : ((Fin N → Space) → ℝ) → Prop) : Particles N :=
  { S with Allowed := fun ψ => S.Allowed ψ ∧ P ψ }

/-- The same particles, with `V` added to their potential energy. -/
def Particles.perturb {N : ℕ} (S : Particles N) (V : (Fin N → Space) → ℝ) : Particles N :=
  { S with potential := fun x => S.potential x + V x }

/-- The energy levels, by the min-max principle. They are counted from 0, with multiplicity. -/
noncomputable def Particles.level {N : ℕ} (S : Particles N) (k : ℕ) : ℝ :=
  sInf {E | ∃ ψ : Fin (k + 1) → (Fin N → Space) → ℝ, ∀ c : Fin (k + 1) → ℝ, ∑ a, c a ^ 2 = 1 →
    S.IsState (∑ a, c a • ψ a) ∧ S.energy (∑ a, c a • ψ a) ≤ E}

noncomputable def mean {N : ℕ} (f ψ : (Fin N → Space) → ℝ) : ℝ :=
  ∫ x, f x * ψ x ^ 2

/-- The value of `A` in the ground state, or its least value if there are several: the lower limit of
`A ψ` as the energy of `ψ` tends to the lowest. -/
noncomputable def Particles.groundValue {N : ℕ} (S : Particles N) (A : ((Fin N → Space) → ℝ) → ℝ) : ℝ :=
  sSup {a | ∃ ε > 0, ∀ ψ, S.IsState ψ → S.energy ψ ≤ S.groundEnergy + ε → a ≤ A ψ}

/-- The sum of charge times `g` over the nuclei and the electrons. -/
noncomputable def chargeSum {N : ℕ} (nuclei : List (ℝ × Space)) (g : Space → ℝ)
    (x : Fin N → Space) : ℝ :=
  (nuclei.map fun n => n.1 * g n.2).sum - ∑ i, g (x i)

noncomputable def nuclei : List (ℝ × Space) :=
  [(5, !₂[1.459, -0.194, 0]), (4, !₂[-0.815, 2.543, 0]), (4, !₂[-1.148, -2.014, 0]),
   (1, !₂[1.168, -1.673, -1.829]), (1, !₂[1.168, -1.673, 1.829]), (1, !₂[3.469, 0.839, 0]),
   (1, !₂[-3.24, -3.392, 0]), (1, !₂[-2.008, 4.752, 0])]

noncomputable def quantity : ℝ :=
  (molecule 18 9 nuclei).groundValue (mean (chargeSum nuclei fun y => 1 / ‖y - !₂[-4.3, -3.4, -1.1]‖))

def Claim (bound : ℝ) : Prop :=
  bound ≤ quantity
```

## Numerical facts

These assertions were checked in ball arithmetic. The proof assumes them, as the proposition `Facts` about exact real numbers, with their definitions in the namespace `Numerics`. A body of `...` stands for an array in the certificate.

```python
# Left out here: 95 repetitive lines, which define qm_gauss_derivative, qm_gauss_coefficient, qm_boys_down, qm_hermite_coulomb, qm_expansion, qm_product, qm_overlap, qm_slopes, qm_triple, qm_oscillator, qm_cell, qm_below_gaussian and more.

def pw(q:Real)->Real:
    return q*sqrt(q)
def ov(a:Real,x:Real,y:Real,z:Real,b:Real,u:Real,v:Real,w:Real)->Real:
    s=a+b
    return pw(pi/s)*exp(-(a*b/s)*ds(x-u,y-v,z-w))
def kk(a:Real,x:Real,y:Real,z:Real,b:Real,u:Real,v:Real,w:Real)->Real:
    return exp(-(a*b/(a+b))*ds(x-u,y-v,z-w))
def pr(a:Real,x:Real,b:Real,u:Real,d:Nat)->Real:
    return a+b if d==0 else (a*x+b*u)/(a+b)
def kin(a:Real,x:Real,y:Real,z:Real,b:Real,u:Real,v:Real,w:Real)->Real:
    return a*b/(a+b)*(3-2*(a*b/(a+b))*ds(x-u,y-v,z-w))*ov(a,x,y,z,b,u,v,w)
sqpi=sqrt(pi)/2
def ff(x:Real)->Real:
    s=sqrt(x)
    return boys(0,x) if x<0.00012345 else sqpi*erf(s)/s
def rep(a:Real,x:Real,y:Real,z:Real,b:Real,u:Real,v:Real,w:Real)->Real:
    return 2*pi**2*sqrt(pi/(a+b))/(a*b)*ff(a*b/(a+b)*ds(x-u,y-v,z-w))
def nZ(a:Nat)->Real:
    return real(5) if a==0 else real(4) if a<3 else real(1)
def nR(a:Nat,d:Nat)->Real:
    def p(x:Real,y:Real,z:Real)->Real:
        return x if d==1 else y if d==2 else z
    return p(1.459,-0.194,0) if a==0 else p(-0.815,2.543,0) if a==1 else p(-1.148,-2.014,0) if a==2 else p(1.168,-1.673,-1.829) if a==3 else p(1.168,-1.673,1.829) if a==4 else p(3.469,0.839,0) if a==5 else p(-3.24,-3.392,0) if a==6 else p(-2.008,4.752,0) if a==7 else p(-4.3,-3.4,-1.1)
def nD(a:Nat,b:Nat)->Real:
    return sqrt(ds(nR(a,1)-nR(b,1),nR(a,2)-nR(b,2),nR(a,3)-nR(b,3)))
def nnr(k:Nat)->Real:
    return sum(nZ(a)*nZ(b)/sqrt(sum((nR(a,d+1)-nR(b,d+1))**2 for d in range(3))) for a in range(k) for b in range(a))
def two(i:Nat,j:Nat)->Real:
    return 1 if j==i else 2
def node(c:Real,a:Real,h:Real,x:Real)->Real:
    return exp(-a*x**2-(a*h*(2*abs(x)+h))**2/8) if 0<=c else exp(-a*x**2+a*h**2/4) if a*h**2<1.0001 else exp(-a*max(0,abs(x)-h)**2)

def b_N_()->Nat: ...
b_N=b_N_()
def b_M_()->Nat: ...
b_M=b_M_()
def b_Nw_()->Nat: ...
b_Nw=b_Nw_()
def b_Nv_()->Nat: ...
b_Nv=b_Nv_()
def b_NH_()->Nat: ...
b_NH=b_NH_()
def b_Nm_()->Nat: ...
b_Nm=b_Nm_()
def b_Nf_()->Nat: ...
b_Nf=b_Nf_()
def b_Nx_()->Nat: ...
b_Nx=b_Nx_()
def b_Nh_()->Nat: ...
b_Nh=b_Nh_()
def b_Ny_()->Nat: ...
b_Ny=b_Ny_()
def b_Nk_()->Nat: ...
b_Nk=b_Nk_()
def b_Nb_()->Nat: ...
b_Nb=b_Nb_()
def b_Nc_()->Nat: ...
b_Nc=b_Nc_()
def b_Nr_()->Nat: ...
b_Nr=b_Nr_()
def b_Np_()->Nat: ...
b_Np=b_Np_()
def b_Nt_()->Nat: ...
b_Nt=b_Nt_()
def b_Ng_()->Nat: ...
b_Ng=b_Ng_()
def b_T_()->Real: ...
b_T=b_T_()
def b_E_()->Real: ...
b_E=b_E_()
def b_Th_()->Real: ...
b_Th=b_Th_()
def b_Dl_()->Real: ...
b_Dl=b_Dl_()
def b_Sg_()->Real: ...
b_Sg=b_Sg_()
def b_F(i:Nat,j:Nat)->Real: ...
def b_Cx(i:Nat,j:Nat)->Real: ...
def b_Va(i:Nat)->Real: ...
def b_Vc(i:Nat)->Real: ...
def b_Be(i:Nat)->Real: ...
def b_Kw(i:Nat)->Real: ...
def b_Bt(i:Nat)->Real: ...
def b_Bw(i:Nat)->Real: ...
def b_Fx(i:Nat,j:Nat)->Real: ...
def b_Y(i:Nat)->Real: ...
def b_C(i:Nat,j:Nat)->Real: ...
def b_X(i:Nat,j:Nat)->Real: ...
def b_H(i:Nat,j:Nat)->Real: ...
def b_Z(i:Nat,j:Nat)->Real: ...
def b_D1(i:Nat,j:Nat)->Real: ...
def b_D2(i:Nat,j:Nat)->Real: ...
def b_E1(i:Nat)->Real: ...
def b_E2(i:Nat)->Real: ...
def b_Mv(i:Nat,j:Nat)->Real: ...
def b_Wc(i:Nat)->Real: ...
def b_L(i:Nat,j:Nat)->Real: ...
def b_Cf(i:Nat,j:Nat)->Real: ...
def b_Pa(i:Nat)->Real: ...
def b_Ep(i:Nat)->Real: ...
def b_Rc(i:Nat)->Real: ...
def b_Lo(i:Nat,j:Nat,k:Nat)->Real: ...
def b_Hi(i:Nat,j:Nat,k:Nat)->Real: ...
def b_Me(i:Nat)->Real: ...
def b_Vo0(i:Nat)->Nat: ...
def b_Kb(i:Nat)->Nat: ...
def b_Kc0(i:Nat)->Nat: ...
def b_Fb0(i:Nat)->Nat: ...
def b_Hc0(i:Nat)->Nat: ...
def b_Ix0(i:Nat,j:Nat)->Nat: ...
def b_Mk(i:Nat,j:Nat)->Nat: ...
def b_Pc(i:Nat,j:Nat)->Nat: ...
def b_Ch(i:Nat,j:Nat)->Nat: ...
def b_Ax(i:Nat,j:Nat)->Nat: ...
def b_Gd0(i:Nat,j:Nat,k:Nat)->Nat: ...
def b_Gt(i:Nat)->Nat: ...
b_MM=b_NH*b_Nm
b_NC=9+b_Nc
assert 0<b_N and b_N+b_Nw<=b_M and 0<b_Nk and 0<b_Nm and 0<b_Dl and 0<b_Ng #sz
assert all(0<b_F(i,0) for i in range(b_M)) #F
assert all(0<b_Va(i) for i in range(b_Nv)) #Va
assert all(0<=b_Bt(i) for i in range(b_Nb)) #Bt
assert all(0<=b_Wc(i) for i in range(b_Nw)) #Wc
assert all(0<b_E1(i) for i in range(b_NH)) #E1
assert all(0<b_E2(i) for i in range(b_MM)) #E2
assert b_Me(0)==0 and b_Me(b_Ng)==0 #me
def b_Vo(k:Nat)->Nat: return b_Vo0(k)%b_NC
def b_Kc(k:Nat)->Nat: return b_Kc0(k)%b_NC
def b_Hc(k:Nat)->Nat: return b_Hc0(k)%b_NC
def b_Fb(k:Nat)->Nat: return b_Fb0(k)%b_Nk
def b_Ix(o:Nat,p:Nat)->Nat: return b_Ix0(o,p)%b_N
@table(b_NC,4)
def b_Cen(a:Nat,d:Nat)->Real: return nR(a,d) if a<9 else b_Cx(a-9,d)
def b_Zt(a:Nat)->Real: return nZ(a) if a<8 else b_T if a==8 else 0
assert all(0<b_Ep(a) or (b_Ep(a)==0 and b_Zt(a)<=0) for a in range(b_NC)) #Ep
@table(b_Nv,4)
def b_V(k:Nat,d:Nat)->Real: return b_Va(k) if d==0 else b_Cen(b_Vo(k),d)
@table(b_Nk)
def b_Ta(n:Nat)->Real: return b_Bt(b_Kb(n))-b_Be(n)/2
assert all(0<b_Ta(n) and 0<=b_Be(n) and 0<b_Kw(n) and b_Kb(n)<b_Nb for n in range(b_Nk)) #K
def b_Om(n:Nat,d:Nat)->Real: return 2*b_Be(n) if d==0 else b_Cen(b_Kc(n),d)
b_NF=b_Ny+b_NH*b_Nf
@table(b_NF,4)
def b_Fe(f:Nat,d:Nat)->Real: return b_Ta(b_Fb(f))+b_Be(b_Fb(f)) if d==0 else b_Cen(b_Hc(f),d) if f<b_Ny else b_Fx(f,d)
@table(b_NF,4)
def b_Fp(f:Nat,d:Nat)->Real: return (b_Fe(f,0)*b_Fe(f,d)-b_Be(b_Fb(f))*b_Cen(b_Kc(b_Fb(f)),d))/b_Ta(b_Fb(f))
@table(b_NF)
def b_Fs(f:Nat)->Real: return exp(b_Be(b_Fb(f))*b_Fe(f,0)/b_Ta(b_Fb(f))*ds(b_Fe(f,1)-b_Cen(b_Kc(b_Fb(f)),1),b_Fe(f,2)-b_Cen(b_Kc(b_Fb(f)),2),b_Fe(f,3)-b_Cen(b_Kc(b_Fb(f)),3)))/b_Kw(b_Fb(f))
@table(b_NF,b_NF)
def b_FG(f:Nat,g:Nat)->Real: return b_Kw(b_Fb(f))*b_Fs(f)*b_Fs(g)*exp(-b_Ta(b_Fb(f))*ds(b_Fp(f,1)-b_Fp(g,1),b_Fp(f,2)-b_Fp(g,2),b_Fp(f,3)-b_Fp(g,3))) if b_Fb(f)==b_Fb(g) else 0
# radial inequalities
def b_Rk(r:Real,R:Real,k:Nat)->Real: return qm_below_poles(0,1,6,r,R,k)+sum(qm_below_gaussian(-b_Bw(b),b_Bt(b),6,r,R,k) for b in range(b_Nb))
assert all(-0.000001<=b_Rk(b_Me(i),b_Me(i+1),0)+sum(min(0,b_Rk(b_Me(i),b_Me(i+1),k+1)) for k in range(6)) for i in range(b_Ng)) #rk
def b_Rp(a:Nat,r:Real,R:Real,k:Nat)->Real: return qm_below_poles(b_Ep(a),-b_Zt(a),6,r,R,k)+sum(qm_below_gaussian(b_Y(j),b_Fe(j,0),6,r,R,k) if b_Hc(j)==a else 0 for j in range(b_Ny))+sum(qm_below_gaussian(-b_Kw(j)/2,b_Om(j,0),6,r,R,k) if b_Kc(j)==a else 0 for j in range(b_Nk))+sum(qm_below_gaussian(-b_Vc(j),b_V(j,0),6,r,R,k) if b_Vo(j)==a else 0 for j in range(b_Nv))
assert all(b_Rc(a)<=b_Rp(a,b_Me(i),b_Me(i+1),0)+sum(min(0,b_Rp(a,b_Me(i),b_Me(i+1),k+1)) for k in range(6)) for a in range(b_NC) for i in range(b_Ng)) #rp
b_K0=sum(b_Rc(a) for a in range(b_NC))-b_E
b_Ka=1-8*sum(b_Ep(a) for a in range(b_NC))
assert 0<=b_Ka-b_Th #ka
# inequalities in space
def b_Gn(s:Nat)->Nat: return b_Nw if s==0 else b_Nw+b_Nv if s==1 else b_Nk
def b_Gc(s:Nat,k:Nat)->Real: return -b_Wc(k) if s==0 else (b_Wc(k)*b_F(b_N+k,0) if k<b_Nw else b_Vc(k-b_Nw)) if s==1 else -b_Kw(k) if b_Kb(k)+2==s else 0
def b_Gg(s:Nat,k:Nat,d:Nat)->Real: return b_F(b_N+k,d) if s==0 else (b_F(b_N+k,d) if k<b_Nw else b_V(k-b_Nw,d)) if s==1 else b_Om(k,d)
def b_Gb(s:Nat)->Real: return -b_Th if s==0 else b_Dl-b_K0 if s==1 else -b_Bw(s-2)
def b_Gd(s:Nat,b:Nat,d:Nat)->Nat: return b_Gd0(s,b,d)+1
def b_Leaf(s:Nat,b:Nat)->Real:
    def nd(d:Nat,i:Nat,k:Nat)->Real:
        h=(b_Hi(s,b,d)-b_Lo(s,b,d))/b_Gd(s,b,d)
        return node(b_Gc(s,k),b_Gg(s,k,0),h,b_Lo(s,b,d)+i*h-b_Gg(s,k,d+1))
    @table(b_Gd(s,b,0)+1,b_Gn(s))
    def X(i:Nat,k:Nat)->Real: return b_Gc(s,k)*nd(0,i,k)
    @table(b_Gd(s,b,1)+1,b_Gn(s))
    def Y(i:Nat,k:Nat)->Real: return nd(1,i,k)
    @table(b_Gd(s,b,2)+1,b_Gn(s))
    def Z(i:Nat,k:Nat)->Real: return nd(2,i,k)
    def row(i:Nat,j:Nat)->Real:
        @table(b_Gn(s))
        def P(k:Nat)->Real: return X(i,k)*Y(j,k)
        return sum(max(0,b_Gb(s)-sum(P(k)*Z(l,k) for k in range(b_Gn(s)))) for l in range(b_Gd(s,b,2)+1))
    return sum(row(i,j) for i in range(b_Gd(s,b,0)+1) for j in range(b_Gd(s,b,1)+1))
assert all(0<b_Gt(s) and b_Gt(s)<=b_Nt and all(0<=b_Gg(s,k,0) for k in range(b_Gn(s))) and all(b_Lo(s,0,d)+900<=b_Gg(s,k,d+1) and b_Gg(s,k,d+1)+900<=b_Hi(s,0,d) for k in range(b_Gn(s)) for d in range(3)) and b_Gb(s)<=sum(min(0,b_Gc(s,k))*exp(-b_Gg(s,k,0)*810000) for k in range(b_Gn(s))) for s in range(b_Nb+2)) #g0
assert all(b_Ch(s,b)==0 or (b<b_Ch(s,b) and b_Ch(s,b)+1<b_Gt(s) and b_Ax(s,b)<3 and b_Lo(s,b_Ch(s,b)+1,b_Ax(s,b))<=b_Hi(s,b_Ch(s,b),b_Ax(s,b)) and all(b_Lo(s,b_Ch(s,b),d)<=b_Lo(s,b,d) and b_Hi(s,b,d)<=b_Hi(s,b_Ch(s,b)+1,d) and (d==b_Ax(s,b) or (b_Hi(s,b,d)<=b_Hi(s,b_Ch(s,b),d) and b_Lo(s,b_Ch(s,b)+1,d)<=b_Lo(s,b,d))) for d in range(3))) for s in range(b_Nb+2) for b in range(b_Gt(s))) #g1
assert all(b_Gt(s)<=b or 0<b_Ch(s,b) or b_Leaf(s,b)<=0 for b in range(b_Nt) for s in range(b_Nb+2)) #g2
# particle-hole modes
def b_Fi(o:Nat,j:Nat)->Nat: return b_Ny+(o*b_Nf+j)
@table(b_MM,b_NH,b_Nf)
def b_Gp(m:Nat,o:Nat,j:Nat)->Real: return sum(b_C(m,i)*b_FG(b_Fi(m//b_Nm,i),b_Fi(o,j)) for i in range(b_Nf))
@table(b_MM,b_MM)
def b_G(m:Nat,l:Nat)->Real: return sum(b_C(l,j)*b_Gp(m,l//b_Nm,j) for j in range(b_Nf))
b_GH=sum(b_Y(j)*sum(b_Y(i)*b_FG(i,j) for i in range(b_Ny)) for j in range(b_Ny))
assert psd(b_MM+b_MM,lambda a,b:(b_Z(a,b)-b_G(a,b) if b<b_MM else b_G(a,b-b_MM)) if a<b_MM else (b_G(a-b_MM,b) if b<b_MM else (real(1) if a==b else 0)-b_Z(a-b_MM,b-b_MM)-b_G(a-b_MM,b-b_MM))) #Z
@table(b_M,b_M)
def b_S(i:Nat,j:Nat)->Real: return ov(b_F(i,0),b_F(i,1),b_F(i,2),b_F(i,3),b_F(j,0),b_F(j,1),b_F(j,2),b_F(j,3))
@table(b_N,b_N)
def b_Kin(i:Nat,j:Nat)->Real: return kin(b_F(i,0),b_F(i,1),b_F(i,2),b_F(i,3),b_F(j,0),b_F(j,1),b_F(j,2),b_F(j,3))
@table(b_MM,b_M)
def b_XD(m:Nat,i:Nat)->Real: return sum(b_X(m,p) if b_Ix(m//b_Nm,p)==i else 0 for p in range(b_Nx))
@table(b_NH,b_M)
def b_HD(o:Nat,i:Nat)->Real: return sum(b_H(o,p) if b_Ix(o,p)==i else 0 for p in range(b_Nh))
@table(b_MM,b_N)
def b_XS(m:Nat,j:Nat)->Real: return sum(b_XD(m,i)*b_S(j,i) for i in range(b_N))
@table(b_MM,b_MM)
def b_Sx(m:Nat,l:Nat)->Real: return sum(b_XD(l,j)*b_XS(m,j) for j in range(b_N))
@table(b_NH,b_NH)
def b_Sh(m:Nat,l:Nat)->Real: return sum(b_HD(l,j)*sum(b_HD(m,i)*b_S(j,i) for i in range(b_N)) for j in range(b_N))
def b_Pn(t:Nat)->Nat: return b_Nx if t==0 else b_Nh
def b_PX(t:Nat,o:Nat,j:Nat,p:Nat)->Real: return sum(b_C(o*b_Nm+k,j)*b_X(o*b_Nm+k,p) for k in range(b_Nm)) if t==0 else b_H(o,p)
@table(b_NH,b_Nf,b_Nx,4)
def b_PG(o:Nat,j:Nat,p:Nat,d:Nat)->Real: return pr(b_Fe(b_Fi(o,j),0),b_Fe(b_Fi(o,j),d),b_F(b_Ix(o,p),0),b_F(b_Ix(o,p),d),d)
@table(2,b_NH,b_Nf,b_Nx)
def b_PC(t:Nat,o:Nat,j:Nat,p:Nat)->Real: return b_PX(t,o,j,p)*kk(b_Fe(b_Fi(o,j),0),b_Fe(b_Fi(o,j),1),b_Fe(b_Fi(o,j),2),b_Fe(b_Fi(o,j),3),b_F(b_Ix(o,p),0),b_F(b_Ix(o,p),1),b_F(b_Ix(o,p),2),b_F(b_Ix(o,p),3))
@table(2,b_NH,b_Nf,b_Nf)
def b_Eh(t:Nat,o:Nat,j:Nat,k:Nat)->Real: return sum(b_PC(t,o,j,p)*sum(b_PC(t,o,k,q)*ov(b_PG(o,j,p,0),b_PG(o,j,p,1),b_PG(o,j,p,2),b_PG(o,j,p,3),b_PG(o,k,q,0),b_PG(o,k,q,1),b_PG(o,k,q,2),b_PG(o,k,q,3)) for q in range(b_Pn(t))) for p in range(b_Pn(t))) if k<=j else 0
def b_EG(t:Nat,o:Nat,j:Nat,k:Nat)->Real: return b_Eh(t,o,j,k) if k<=j else b_Eh(t,o,k,j)
@table(2,b_NH,b_M,b_Nf)
def b_EF(t:Nat,o:Nat,i:Nat,j:Nat)->Real: return sum(b_PC(t,o,j,p)*ov(b_F(i,0),b_F(i,1),b_F(i,2),b_F(i,3),b_PG(o,j,p,0),b_PG(o,j,p,1),b_PG(o,j,p,2),b_PG(o,j,p,3)) for p in range(b_Pn(t)))
def b_R1(o:Nat)->Real: return sum(b_EG(0,o,j,k) for j in range(b_Nf) for k in range(b_Nf))+sum(b_D1(o,i)*(sum(b_D1(o,k)*b_S(i,k) for k in range(b_M))-2*sum(b_EF(0,o,i,j) for j in range(b_Nf))) for i in range(b_M))
def b_R2(m:Nat)->Real: return sum(b_C(m,j)*b_EG(1,m//b_Nm,j,k)*b_C(m,k) for j in range(b_Nf) for k in range(b_Nf))+sum(b_D2(m,i)*(sum(b_D2(m,k)*b_S(i,k) for k in range(b_M))-2*sum(b_C(m,j)*b_EF(1,m//b_Nm,i,j) for j in range(b_Nf))) for i in range(b_M))
b_Cst=sum(b_R1(o)/(2*b_E1(o)) for o in range(b_NH))+sum(b_R2(m)/(2*b_E2(m)) for m in range(b_MM))+sum(2*sum(b_Mv(r,j)*sum(b_Mv(r,i)*b_S(j,i) for i in range(b_N)) for j in range(b_N)) for r in range(b_Nr))
b_Lb=show(nnr(8)+18*b_E-b_GH/2-b_Cst-0.000153)
@table(b_MM,b_MM)
def b_Zh(m:Nat,l:Nat)->Real: return b_Z(m,l)*b_Sh(m//b_Nm,l//b_Nm)/2
@table(b_MM,b_MM)
def b_Zx(m:Nat,l:Nat)->Real: return b_Z(m,l)*b_Sx(m,l)/2
@table(b_M,b_MM)
def b_LX(i:Nat,m:Nat)->Real: return sum(b_Zh(m,l)*b_XD(l,i) for l in range(b_MM))-b_D2(m,i)-(b_E2(m)+b_Sh(m//b_Nm,m//b_Nm))*b_XD(m,i)
@table(b_M,b_MM)
def b_LH(i:Nat,m:Nat)->Real: return sum(b_Zx(m,l)*b_HD(l//b_Nm,i) for l in range(b_MM))
@table(b_N,b_M)
def b_NN(j:Nat,i:Nat)->Real: return sum(b_HD(o,j)*(b_D1(o,i)-b_E1(o)*b_HD(o,i)) for o in range(b_NH))+sum(b_XD(m,j)*b_LX(i,m) for m in range(b_MM))-sum(b_HD(m//b_Nm,j)*b_LH(i,m) for m in range(b_MM))+sum(b_Mv(r,j)*(b_Mv(r,i) if i<b_N else 0) for r in range(b_Nr))
# the one-body operator
assert 0<=b_Sg #sg
@table(b_M,b_N)
def b_S2(i:Nat,j:Nat)->Real: return b_S(i,j)+b_Sg*(rep(b_F(i,0),b_F(i,1),b_F(i,2),b_F(i,3),b_F(j,0),b_F(j,1),b_F(j,2),b_F(j,3))/(2*pi))
@table(b_N,b_N)
def b_T2(i:Nat,j:Nat)->Real: return b_Kin(i,j)+2*b_Sg*b_S(i,j)+b_Sg**2*(rep(b_F(i,0),b_F(i,1),b_F(i,2),b_F(i,3),b_F(j,0),b_F(j,1),b_F(j,2),b_F(j,3))/(2*pi))
@table(b_N,b_N)
def b_LT(a:Nat,j:Nat)->Real: return sum(b_L(a,i)*b_T2(i,j) for i in range(b_N))
assert psd(b_N,lambda a,b:(real(1) if a==b else 0)-sum(b_LT(a,j)*b_L(b,j) for j in range(b_N))) #L
@table(b_M,b_N)
def b_Q(i:Nat,a:Nat)->Real: return sum(b_L(a,j)*b_S2(i,j) for j in range(b_N))
@table(b_M,b_M)
def b_GTh(i:Nat,j:Nat)->Real: return (rep(b_F(i,0),b_F(i,1),b_F(i,2),b_F(i,3),b_F(j,0),b_F(j,1),b_F(j,2),b_F(j,3))/(2*pi)+(abs(0.00000001*rep(b_F(i,0),b_F(i,1),b_F(i,2),b_F(i,3),b_F(i,0),b_F(i,1),b_F(i,2),b_F(i,3))/(2*pi)) if i==j else 0)-sum(b_Q(i,a)*b_Q(j,a) for a in range(b_N))) if j<=i else 0
@table(b_M,b_M)
def b_GT(i:Nat,j:Nat)->Real: return b_GTh(i,j) if j<=i else b_GTh(j,i)
@table(b_N,b_Nv,4)
def b_VP(a:Nat,k:Nat,d:Nat)->Real: return pr(b_F(a,0),b_F(a,d),b_V(k,0),b_V(k,d),d)
@table(b_N,b_Nv)
def b_VK(a:Nat,k:Nat)->Real: return b_Vc(k)*kk(b_F(a,0),b_F(a,1),b_F(a,2),b_F(a,3),b_V(k,0),b_V(k,1),b_V(k,2),b_V(k,3))
@table(b_N,b_M)
def b_VF(a:Nat,j:Nat)->Real: return sum(b_VK(a,k)*ov(b_VP(a,k,0),b_VP(a,k,1),b_VP(a,k,2),b_VP(a,k,3),b_F(j,0),b_F(j,1),b_F(j,2),b_F(j,3)) for k in range(b_Nv))
@table(b_Nv,b_Nv,4)
def b_QG(k:Nat,l:Nat,d:Nat)->Real: return pr(b_V(k,0),b_V(k,d),b_V(l,0),b_V(l,d),d)
@table(b_Nv,b_Nv)
def b_QC(k:Nat,l:Nat)->Real: return two(k,l)*b_Vc(k)*b_Vc(l)*kk(b_V(k,0),b_V(k,1),b_V(k,2),b_V(k,3),b_V(l,0),b_V(l,1),b_V(l,2),b_V(l,3))
b_Qe=sum(max(0,b_QC(k,l)) if b_Mk(k,l)==0 else 0 for k in range(b_Nv) for l in range(k+1))
@table(b_Np,b_Nv,b_Nv)
def b_QA(c:Nat,k:Nat,l:Nat)->Real: return 0 if b_Mk(k,l)==0 else b_QC(k,l)*pw(pi/(b_QG(k,l,0)+b_Pa(c)))
@table(b_Np,b_Nv,b_Nv)
def b_QB(c:Nat,k:Nat,l:Nat)->Real: return 0 if b_Mk(k,l)==0 else -(b_QG(k,l,0)*b_Pa(c)/(b_QG(k,l,0)+b_Pa(c)))
assert all(b_Pa(b_Pc(i,j))==b_F(i,0)+b_F(j,0) for i in range(b_N) for j in range(b_N)) #pc
def b_QS(c:Nat,x:Real,y:Real,z:Real)->Real: return sum(0 if b_Mk(k,l)==0 else b_QA(c,k,l)*exp(b_QB(c,k,l)*ds(b_QG(k,l,1)-x,b_QG(k,l,2)-y,b_QG(k,l,3)-z)) for k in range(b_Nv) for l in range(k+1))
def b_BP(i:Nat,j:Nat,d:Nat)->Real: return pr(b_F(i,0),b_F(i,d),b_F(j,0),b_F(j,d),d)
@table(b_N,b_N)
def b_V2h(i:Nat,j:Nat)->Real: return (b_Qe*b_S(i,j)+kk(b_F(i,0),b_F(i,1),b_F(i,2),b_F(i,3),b_F(j,0),b_F(j,1),b_F(j,2),b_F(j,3))*b_QS(b_Pc(i,j),b_BP(i,j,1),b_BP(i,j,2),b_BP(i,j,3))) if j<=i else 0
@table(b_N,b_N)
def b_V2(i:Nat,j:Nat)->Real: return b_V2h(i,j) if j<=i else b_V2h(j,i)
@table(b_N,b_M)
def b_CS(b:Nat,j:Nat)->Real: return sum(b_Cf(b,i)*b_S(j,i) for i in range(b_M))-2*b_VF(b,j)
@table(b_N,b_N)
def b_HH(a:Nat,b:Nat)->Real: return b_Ka*b_Kin(a,b)+b_K0*b_S(a,b)+b_VF(a,b)-1/b_Dl*(b_V2(a,b)+sum(b_Cf(a,j)*b_CS(b,j) for j in range(b_M)))
@table(b_M,b_Nw)
def b_GF(i:Nat,k:Nat)->Real: return b_GT(i,b_N+k)*(b_Wc(k)*b_F(b_N+k,0)*pw(b_F(b_N+k,0)/pi))
@table(b_M,b_M)
def b_YYh(i:Nat,j:Nat)->Real: return ((b_Ka-b_Th)*b_GT(i,j)-sum(b_GF(i,k)*b_GT(j,b_N+k) for k in range(b_Nw))) if j<=i else 0
@table(b_M,b_M)
def b_YY(i:Nat,j:Nat)->Real: return b_YYh(i,j) if j<=i else b_YYh(j,i)
@table(b_M,b_N)
def b_XX(i:Nat,b:Nat)->Real: return 2*sum(b_GT(i,j)*b_Cf(b,j) for j in range(b_M))+2*(b_K0-b_Ka*b_Sg)*b_GT(i,b)
@table(b_M+b_N,b_M)
def b_Wm(a:Nat,j:Nat)->Real: return b_GT(a,j) if a<b_M else b_S(a-b_M,j)
@table(b_M+b_N,b_N)
def b_NW(a:Nat,j:Nat)->Real: return sum(b_Wm(a,i)*b_NN(j,i) for i in range(b_M))
assert psd(b_M+b_N,lambda a,b:((b_YY(a,b) if b<b_M else b_XX(a,b-b_M)) if a<b_M else (0 if b<b_M else b_HH(a-b_M,b-b_M)))+sum(b_NW(a,j)*b_Wm(b,j) for j in range(b_N))) #main

def h_N_()->Nat: ...
h_N=h_N_()
def h_F(i:Nat,j:Nat)->Real: ...
def h_C(i:Nat,j:Nat)->Real: ...
assert all(0<h_F(i,0) for i in range(h_N)) #F
@table(h_N,h_N)
def h_S(i:Nat,j:Nat)->Real: return ov(h_F(i,0),h_F(i,1),h_F(i,2),h_F(i,3),h_F(j,0),h_F(j,1),h_F(j,2),h_F(j,3))
@table(9,9)
def h_W(i:Nat,j:Nat)->Real: return sum(h_C(j,p)*sum(h_S(p,q)*h_C(i,q) for q in range(h_N)) for p in range(h_N))-sum(h_W(k,j)*h_W(k,i)/h_W(k,k) for k in range(i))
assert all(0<h_W(i,i) for i in range(9)) #W
@table(9,h_N)
def h_U(i:Nat,p:Nat)->Real: return (h_C(i,p)-sum(h_W(k,i)/sqrt(h_W(k,k))*h_U(k,p) for k in range(i)))/sqrt(h_W(i,i))
@table(h_N,h_N)
def h_P(p:Nat,q:Nat)->Real: return sum(h_U(i,p)*h_U(i,q) for i in range(9))
@table(h_N,h_N,4)
def h_G(p:Nat,q:Nat,d:Nat)->Real: return pr(h_F(p,0),h_F(p,d),h_F(q,0),h_F(q,d),d)
@table(h_N,h_N)
def h_K(p:Nat,q:Nat)->Real: return kk(h_F(p,0),h_F(p,1),h_F(p,2),h_F(p,3),h_F(q,0),h_F(q,1),h_F(q,2),h_F(q,3))
def h_H(p:Nat,q:Nat)->Real: return kin(h_F(p,0),h_F(p,1),h_F(p,2),h_F(p,3),h_F(q,0),h_F(q,1),h_F(q,2),h_F(q,3))-sum(nZ(a)*(h_K(p,q)*(2*pi/h_G(p,q,0)*ff(h_G(p,q,0)*ds(h_G(p,q,1)-nR(a,1),h_G(p,q,2)-nR(a,2),h_G(p,q,3)-nR(a,3))))) for a in range(8))
def h_R(p:Nat,q:Nat,r:Nat,s:Nat)->Real: return h_K(p,q)*h_K(r,s)*rep(h_G(p,q,0),h_G(p,q,1),h_G(p,q,2),h_G(p,q,3),h_G(r,s,0),h_G(r,s,1),h_G(r,s,2),h_G(r,s,3))
def h_T(p:Nat,q:Nat,r:Nat,s:Nat)->Real: return (4*h_P(p,q)*h_P(r,s)-h_P(p,s)*h_P(q,r)-h_P(p,r)*h_P(q,s))*h_R(p,q,r,s)
h_E=show(nnr(8)+sum((h_P(p,q)+h_P(p,q))*h_H(p,q) for p in range(h_N) for q in range(h_N))+sum(two(p,r)*sum(two(p,q)*two(r,s)*h_T(p,q,r,s) for q in range(p+1) for s in range(r+1)) for p in range(h_N) for r in range(p+1))/2)

def a_N_()->Nat: ...
a_N=a_N_()
def a_M_()->Nat: ...
a_M=a_M_()
def a_Nw_()->Nat: ...
a_Nw=a_Nw_()
def a_Nv_()->Nat: ...
a_Nv=a_Nv_()
def a_NH_()->Nat: ...
a_NH=a_NH_()
def a_Nm_()->Nat: ...
a_Nm=a_Nm_()
def a_Nf_()->Nat: ...
a_Nf=a_Nf_()
def a_Nx_()->Nat: ...
a_Nx=a_Nx_()
def a_Nh_()->Nat: ...
a_Nh=a_Nh_()
def a_Ny_()->Nat: ...
a_Ny=a_Ny_()
def a_Nk_()->Nat: ...
a_Nk=a_Nk_()
def a_Nb_()->Nat: ...
a_Nb=a_Nb_()
def a_Nc_()->Nat: ...
a_Nc=a_Nc_()
def a_Nr_()->Nat: ...
a_Nr=a_Nr_()
def a_Np_()->Nat: ...
a_Np=a_Np_()
def a_Nt_()->Nat: ...
a_Nt=a_Nt_()
def a_Ng_()->Nat: ...
a_Ng=a_Ng_()
def a_T_()->Real: ...
a_T=a_T_()
def a_E_()->Real: ...
a_E=a_E_()
def a_Th_()->Real: ...
a_Th=a_Th_()
def a_Dl_()->Real: ...
a_Dl=a_Dl_()
def a_Sg_()->Real: ...
a_Sg=a_Sg_()
def a_F(i:Nat,j:Nat)->Real: ...
def a_Cx(i:Nat,j:Nat)->Real: ...
def a_Va(i:Nat)->Real: ...
def a_Vc(i:Nat)->Real: ...
def a_Be(i:Nat)->Real: ...
def a_Kw(i:Nat)->Real: ...
def a_Bt(i:Nat)->Real: ...
def a_Bw(i:Nat)->Real: ...
def a_Fx(i:Nat,j:Nat)->Real: ...
def a_Y(i:Nat)->Real: ...
def a_C(i:Nat,j:Nat)->Real: ...
def a_X(i:Nat,j:Nat)->Real: ...
def a_H(i:Nat,j:Nat)->Real: ...
def a_Z(i:Nat,j:Nat)->Real: ...
def a_D1(i:Nat,j:Nat)->Real: ...
def a_D2(i:Nat,j:Nat)->Real: ...
def a_E1(i:Nat)->Real: ...
def a_E2(i:Nat)->Real: ...
def a_Mv(i:Nat,j:Nat)->Real: ...
def a_Wc(i:Nat)->Real: ...
def a_L(i:Nat,j:Nat)->Real: ...
def a_Cf(i:Nat,j:Nat)->Real: ...
def a_Pa(i:Nat)->Real: ...
def a_Ep(i:Nat)->Real: ...
def a_Rc(i:Nat)->Real: ...
def a_Lo(i:Nat,j:Nat,k:Nat)->Real: ...
def a_Hi(i:Nat,j:Nat,k:Nat)->Real: ...
def a_Me(i:Nat)->Real: ...
def a_Vo0(i:Nat)->Nat: ...
def a_Kb(i:Nat)->Nat: ...
def a_Kc0(i:Nat)->Nat: ...
def a_Fb0(i:Nat)->Nat: ...
def a_Hc0(i:Nat)->Nat: ...
def a_Ix0(i:Nat,j:Nat)->Nat: ...
def a_Mk(i:Nat,j:Nat)->Nat: ...
def a_Pc(i:Nat,j:Nat)->Nat: ...
def a_Ch(i:Nat,j:Nat)->Nat: ...
def a_Ax(i:Nat,j:Nat)->Nat: ...
def a_Gd0(i:Nat,j:Nat,k:Nat)->Nat: ...
def a_Gt(i:Nat)->Nat: ...
a_MM=a_NH*a_Nm
a_NC=9+a_Nc
assert 0<a_N and a_N+a_Nw<=a_M and 0<a_Nk and 0<a_Nm and 0<a_Dl and 0<a_Ng #sz
assert all(0<a_F(i,0) for i in range(a_M)) #F
assert all(0<a_Va(i) for i in range(a_Nv)) #Va
assert all(0<=a_Bt(i) for i in range(a_Nb)) #Bt
assert all(0<=a_Wc(i) for i in range(a_Nw)) #Wc
assert all(0<a_E1(i) for i in range(a_NH)) #E1
assert all(0<a_E2(i) for i in range(a_MM)) #E2
assert a_Me(0)==0 and a_Me(a_Ng)==0 #me
def a_Vo(k:Nat)->Nat: return a_Vo0(k)%a_NC
def a_Kc(k:Nat)->Nat: return a_Kc0(k)%a_NC
def a_Hc(k:Nat)->Nat: return a_Hc0(k)%a_NC
def a_Fb(k:Nat)->Nat: return a_Fb0(k)%a_Nk
def a_Ix(o:Nat,p:Nat)->Nat: return a_Ix0(o,p)%a_N
@table(a_NC,4)
def a_Cen(a:Nat,d:Nat)->Real: return nR(a,d) if a<9 else a_Cx(a-9,d)
def a_Zt(a:Nat)->Real: return nZ(a) if a<8 else a_T if a==8 else 0
assert all(0<a_Ep(a) or (a_Ep(a)==0 and a_Zt(a)<=0) for a in range(a_NC)) #Ep
@table(a_Nv,4)
def a_V(k:Nat,d:Nat)->Real: return a_Va(k) if d==0 else a_Cen(a_Vo(k),d)
@table(a_Nk)
def a_Ta(n:Nat)->Real: return a_Bt(a_Kb(n))-a_Be(n)/2
assert all(0<a_Ta(n) and 0<=a_Be(n) and 0<a_Kw(n) and a_Kb(n)<a_Nb for n in range(a_Nk)) #K
def a_Om(n:Nat,d:Nat)->Real: return 2*a_Be(n) if d==0 else a_Cen(a_Kc(n),d)
a_NF=a_Ny+a_NH*a_Nf
@table(a_NF,4)
def a_Fe(f:Nat,d:Nat)->Real: return a_Ta(a_Fb(f))+a_Be(a_Fb(f)) if d==0 else a_Cen(a_Hc(f),d) if f<a_Ny else a_Fx(f,d)
@table(a_NF,4)
def a_Fp(f:Nat,d:Nat)->Real: return (a_Fe(f,0)*a_Fe(f,d)-a_Be(a_Fb(f))*a_Cen(a_Kc(a_Fb(f)),d))/a_Ta(a_Fb(f))
@table(a_NF)
def a_Fs(f:Nat)->Real: return exp(a_Be(a_Fb(f))*a_Fe(f,0)/a_Ta(a_Fb(f))*ds(a_Fe(f,1)-a_Cen(a_Kc(a_Fb(f)),1),a_Fe(f,2)-a_Cen(a_Kc(a_Fb(f)),2),a_Fe(f,3)-a_Cen(a_Kc(a_Fb(f)),3)))/a_Kw(a_Fb(f))
@table(a_NF,a_NF)
def a_FG(f:Nat,g:Nat)->Real: return a_Kw(a_Fb(f))*a_Fs(f)*a_Fs(g)*exp(-a_Ta(a_Fb(f))*ds(a_Fp(f,1)-a_Fp(g,1),a_Fp(f,2)-a_Fp(g,2),a_Fp(f,3)-a_Fp(g,3))) if a_Fb(f)==a_Fb(g) else 0
# radial inequalities
def a_Rk(r:Real,R:Real,k:Nat)->Real: return qm_below_poles(0,1,6,r,R,k)+sum(qm_below_gaussian(-a_Bw(b),a_Bt(b),6,r,R,k) for b in range(a_Nb))
assert all(-0.000001<=a_Rk(a_Me(i),a_Me(i+1),0)+sum(min(0,a_Rk(a_Me(i),a_Me(i+1),k+1)) for k in range(6)) for i in range(a_Ng)) #rk
def a_Rp(a:Nat,r:Real,R:Real,k:Nat)->Real: return qm_below_poles(a_Ep(a),-a_Zt(a),6,r,R,k)+sum(qm_below_gaussian(a_Y(j),a_Fe(j,0),6,r,R,k) if a_Hc(j)==a else 0 for j in range(a_Ny))+sum(qm_below_gaussian(-a_Kw(j)/2,a_Om(j,0),6,r,R,k) if a_Kc(j)==a else 0 for j in range(a_Nk))+sum(qm_below_gaussian(-a_Vc(j),a_V(j,0),6,r,R,k) if a_Vo(j)==a else 0 for j in range(a_Nv))
assert all(a_Rc(a)<=a_Rp(a,a_Me(i),a_Me(i+1),0)+sum(min(0,a_Rp(a,a_Me(i),a_Me(i+1),k+1)) for k in range(6)) for a in range(a_NC) for i in range(a_Ng)) #rp
a_K0=sum(a_Rc(a) for a in range(a_NC))-a_E
a_Ka=1-8*sum(a_Ep(a) for a in range(a_NC))
assert 0<=a_Ka-a_Th #ka
# inequalities in space
def a_Gn(s:Nat)->Nat: return a_Nw if s==0 else a_Nw+a_Nv if s==1 else a_Nk
def a_Gc(s:Nat,k:Nat)->Real: return -a_Wc(k) if s==0 else (a_Wc(k)*a_F(a_N+k,0) if k<a_Nw else a_Vc(k-a_Nw)) if s==1 else -a_Kw(k) if a_Kb(k)+2==s else 0
def a_Gg(s:Nat,k:Nat,d:Nat)->Real: return a_F(a_N+k,d) if s==0 else (a_F(a_N+k,d) if k<a_Nw else a_V(k-a_Nw,d)) if s==1 else a_Om(k,d)
def a_Gb(s:Nat)->Real: return -a_Th if s==0 else a_Dl-a_K0 if s==1 else -a_Bw(s-2)
def a_Gd(s:Nat,b:Nat,d:Nat)->Nat: return a_Gd0(s,b,d)+1
def a_Leaf(s:Nat,b:Nat)->Real:
    def nd(d:Nat,i:Nat,k:Nat)->Real:
        h=(a_Hi(s,b,d)-a_Lo(s,b,d))/a_Gd(s,b,d)
        return node(a_Gc(s,k),a_Gg(s,k,0),h,a_Lo(s,b,d)+i*h-a_Gg(s,k,d+1))
    @table(a_Gd(s,b,0)+1,a_Gn(s))
    def X(i:Nat,k:Nat)->Real: return a_Gc(s,k)*nd(0,i,k)
    @table(a_Gd(s,b,1)+1,a_Gn(s))
    def Y(i:Nat,k:Nat)->Real: return nd(1,i,k)
    @table(a_Gd(s,b,2)+1,a_Gn(s))
    def Z(i:Nat,k:Nat)->Real: return nd(2,i,k)
    def row(i:Nat,j:Nat)->Real:
        @table(a_Gn(s))
        def P(k:Nat)->Real: return X(i,k)*Y(j,k)
        return sum(max(0,a_Gb(s)-sum(P(k)*Z(l,k) for k in range(a_Gn(s)))) for l in range(a_Gd(s,b,2)+1))
    return sum(row(i,j) for i in range(a_Gd(s,b,0)+1) for j in range(a_Gd(s,b,1)+1))
assert all(0<a_Gt(s) and a_Gt(s)<=a_Nt and all(0<=a_Gg(s,k,0) for k in range(a_Gn(s))) and all(a_Lo(s,0,d)+900<=a_Gg(s,k,d+1) and a_Gg(s,k,d+1)+900<=a_Hi(s,0,d) for k in range(a_Gn(s)) for d in range(3)) and a_Gb(s)<=sum(min(0,a_Gc(s,k))*exp(-a_Gg(s,k,0)*810000) for k in range(a_Gn(s))) for s in range(a_Nb+2)) #g0
assert all(a_Ch(s,b)==0 or (b<a_Ch(s,b) and a_Ch(s,b)+1<a_Gt(s) and a_Ax(s,b)<3 and a_Lo(s,a_Ch(s,b)+1,a_Ax(s,b))<=a_Hi(s,a_Ch(s,b),a_Ax(s,b)) and all(a_Lo(s,a_Ch(s,b),d)<=a_Lo(s,b,d) and a_Hi(s,b,d)<=a_Hi(s,a_Ch(s,b)+1,d) and (d==a_Ax(s,b) or (a_Hi(s,b,d)<=a_Hi(s,a_Ch(s,b),d) and a_Lo(s,a_Ch(s,b)+1,d)<=a_Lo(s,b,d))) for d in range(3))) for s in range(a_Nb+2) for b in range(a_Gt(s))) #g1
assert all(a_Gt(s)<=b or 0<a_Ch(s,b) or a_Leaf(s,b)<=0 for b in range(a_Nt) for s in range(a_Nb+2)) #g2
# particle-hole modes
def a_Fi(o:Nat,j:Nat)->Nat: return a_Ny+(o*a_Nf+j)
@table(a_MM,a_NH,a_Nf)
def a_Gp(m:Nat,o:Nat,j:Nat)->Real: return sum(a_C(m,i)*a_FG(a_Fi(m//a_Nm,i),a_Fi(o,j)) for i in range(a_Nf))
@table(a_MM,a_MM)
def a_G(m:Nat,l:Nat)->Real: return sum(a_C(l,j)*a_Gp(m,l//a_Nm,j) for j in range(a_Nf))
a_GH=sum(a_Y(j)*sum(a_Y(i)*a_FG(i,j) for i in range(a_Ny)) for j in range(a_Ny))
assert psd(a_MM+a_MM,lambda a,b:(a_Z(a,b)-a_G(a,b) if b<a_MM else a_G(a,b-a_MM)) if a<a_MM else (a_G(a-a_MM,b) if b<a_MM else (real(1) if a==b else 0)-a_Z(a-a_MM,b-a_MM)-a_G(a-a_MM,b-a_MM))) #Z
@table(a_M,a_M)
def a_S(i:Nat,j:Nat)->Real: return ov(a_F(i,0),a_F(i,1),a_F(i,2),a_F(i,3),a_F(j,0),a_F(j,1),a_F(j,2),a_F(j,3))
@table(a_N,a_N)
def a_Kin(i:Nat,j:Nat)->Real: return kin(a_F(i,0),a_F(i,1),a_F(i,2),a_F(i,3),a_F(j,0),a_F(j,1),a_F(j,2),a_F(j,3))
@table(a_MM,a_M)
def a_XD(m:Nat,i:Nat)->Real: return sum(a_X(m,p) if a_Ix(m//a_Nm,p)==i else 0 for p in range(a_Nx))
@table(a_NH,a_M)
def a_HD(o:Nat,i:Nat)->Real: return sum(a_H(o,p) if a_Ix(o,p)==i else 0 for p in range(a_Nh))
@table(a_MM,a_N)
def a_XS(m:Nat,j:Nat)->Real: return sum(a_XD(m,i)*a_S(j,i) for i in range(a_N))
@table(a_MM,a_MM)
def a_Sx(m:Nat,l:Nat)->Real: return sum(a_XD(l,j)*a_XS(m,j) for j in range(a_N))
@table(a_NH,a_NH)
def a_Sh(m:Nat,l:Nat)->Real: return sum(a_HD(l,j)*sum(a_HD(m,i)*a_S(j,i) for i in range(a_N)) for j in range(a_N))
def a_Pn(t:Nat)->Nat: return a_Nx if t==0 else a_Nh
def a_PX(t:Nat,o:Nat,j:Nat,p:Nat)->Real: return sum(a_C(o*a_Nm+k,j)*a_X(o*a_Nm+k,p) for k in range(a_Nm)) if t==0 else a_H(o,p)
@table(a_NH,a_Nf,a_Nx,4)
def a_PG(o:Nat,j:Nat,p:Nat,d:Nat)->Real: return pr(a_Fe(a_Fi(o,j),0),a_Fe(a_Fi(o,j),d),a_F(a_Ix(o,p),0),a_F(a_Ix(o,p),d),d)
@table(2,a_NH,a_Nf,a_Nx)
def a_PC(t:Nat,o:Nat,j:Nat,p:Nat)->Real: return a_PX(t,o,j,p)*kk(a_Fe(a_Fi(o,j),0),a_Fe(a_Fi(o,j),1),a_Fe(a_Fi(o,j),2),a_Fe(a_Fi(o,j),3),a_F(a_Ix(o,p),0),a_F(a_Ix(o,p),1),a_F(a_Ix(o,p),2),a_F(a_Ix(o,p),3))
@table(2,a_NH,a_Nf,a_Nf)
def a_Eh(t:Nat,o:Nat,j:Nat,k:Nat)->Real: return sum(a_PC(t,o,j,p)*sum(a_PC(t,o,k,q)*ov(a_PG(o,j,p,0),a_PG(o,j,p,1),a_PG(o,j,p,2),a_PG(o,j,p,3),a_PG(o,k,q,0),a_PG(o,k,q,1),a_PG(o,k,q,2),a_PG(o,k,q,3)) for q in range(a_Pn(t))) for p in range(a_Pn(t))) if k<=j else 0
def a_EG(t:Nat,o:Nat,j:Nat,k:Nat)->Real: return a_Eh(t,o,j,k) if k<=j else a_Eh(t,o,k,j)
@table(2,a_NH,a_M,a_Nf)
def a_EF(t:Nat,o:Nat,i:Nat,j:Nat)->Real: return sum(a_PC(t,o,j,p)*ov(a_F(i,0),a_F(i,1),a_F(i,2),a_F(i,3),a_PG(o,j,p,0),a_PG(o,j,p,1),a_PG(o,j,p,2),a_PG(o,j,p,3)) for p in range(a_Pn(t)))
def a_R1(o:Nat)->Real: return sum(a_EG(0,o,j,k) for j in range(a_Nf) for k in range(a_Nf))+sum(a_D1(o,i)*(sum(a_D1(o,k)*a_S(i,k) for k in range(a_M))-2*sum(a_EF(0,o,i,j) for j in range(a_Nf))) for i in range(a_M))
def a_R2(m:Nat)->Real: return sum(a_C(m,j)*a_EG(1,m//a_Nm,j,k)*a_C(m,k) for j in range(a_Nf) for k in range(a_Nf))+sum(a_D2(m,i)*(sum(a_D2(m,k)*a_S(i,k) for k in range(a_M))-2*sum(a_C(m,j)*a_EF(1,m//a_Nm,i,j) for j in range(a_Nf))) for i in range(a_M))
a_Cst=sum(a_R1(o)/(2*a_E1(o)) for o in range(a_NH))+sum(a_R2(m)/(2*a_E2(m)) for m in range(a_MM))+sum(2*sum(a_Mv(r,j)*sum(a_Mv(r,i)*a_S(j,i) for i in range(a_N)) for j in range(a_N)) for r in range(a_Nr))
a_Lb=show(nnr(8)+18*a_E-a_GH/2-a_Cst-0.000153)
@table(a_MM,a_MM)
def a_Zh(m:Nat,l:Nat)->Real: return a_Z(m,l)*a_Sh(m//a_Nm,l//a_Nm)/2
@table(a_MM,a_MM)
def a_Zx(m:Nat,l:Nat)->Real: return a_Z(m,l)*a_Sx(m,l)/2
@table(a_M,a_MM)
def a_LX(i:Nat,m:Nat)->Real: return sum(a_Zh(m,l)*a_XD(l,i) for l in range(a_MM))-a_D2(m,i)-(a_E2(m)+a_Sh(m//a_Nm,m//a_Nm))*a_XD(m,i)
@table(a_M,a_MM)
def a_LH(i:Nat,m:Nat)->Real: return sum(a_Zx(m,l)*a_HD(l//a_Nm,i) for l in range(a_MM))
@table(a_N,a_M)
def a_NN(j:Nat,i:Nat)->Real: return sum(a_HD(o,j)*(a_D1(o,i)-a_E1(o)*a_HD(o,i)) for o in range(a_NH))+sum(a_XD(m,j)*a_LX(i,m) for m in range(a_MM))-sum(a_HD(m//a_Nm,j)*a_LH(i,m) for m in range(a_MM))+sum(a_Mv(r,j)*(a_Mv(r,i) if i<a_N else 0) for r in range(a_Nr))
# the one-body operator
assert 0<=a_Sg #sg
@table(a_M,a_N)
def a_S2(i:Nat,j:Nat)->Real: return a_S(i,j)+a_Sg*(rep(a_F(i,0),a_F(i,1),a_F(i,2),a_F(i,3),a_F(j,0),a_F(j,1),a_F(j,2),a_F(j,3))/(2*pi))
@table(a_N,a_N)
def a_T2(i:Nat,j:Nat)->Real: return a_Kin(i,j)+2*a_Sg*a_S(i,j)+a_Sg**2*(rep(a_F(i,0),a_F(i,1),a_F(i,2),a_F(i,3),a_F(j,0),a_F(j,1),a_F(j,2),a_F(j,3))/(2*pi))
@table(a_N,a_N)
def a_LT(a:Nat,j:Nat)->Real: return sum(a_L(a,i)*a_T2(i,j) for i in range(a_N))
assert psd(a_N,lambda a,b:(real(1) if a==b else 0)-sum(a_LT(a,j)*a_L(b,j) for j in range(a_N))) #L
@table(a_M,a_N)
def a_Q(i:Nat,a:Nat)->Real: return sum(a_L(a,j)*a_S2(i,j) for j in range(a_N))
@table(a_M,a_M)
def a_GTh(i:Nat,j:Nat)->Real: return (rep(a_F(i,0),a_F(i,1),a_F(i,2),a_F(i,3),a_F(j,0),a_F(j,1),a_F(j,2),a_F(j,3))/(2*pi)+(abs(0.00000001*rep(a_F(i,0),a_F(i,1),a_F(i,2),a_F(i,3),a_F(i,0),a_F(i,1),a_F(i,2),a_F(i,3))/(2*pi)) if i==j else 0)-sum(a_Q(i,a)*a_Q(j,a) for a in range(a_N))) if j<=i else 0
@table(a_M,a_M)
def a_GT(i:Nat,j:Nat)->Real: return a_GTh(i,j) if j<=i else a_GTh(j,i)
@table(a_N,a_Nv,4)
def a_VP(a:Nat,k:Nat,d:Nat)->Real: return pr(a_F(a,0),a_F(a,d),a_V(k,0),a_V(k,d),d)
@table(a_N,a_Nv)
def a_VK(a:Nat,k:Nat)->Real: return a_Vc(k)*kk(a_F(a,0),a_F(a,1),a_F(a,2),a_F(a,3),a_V(k,0),a_V(k,1),a_V(k,2),a_V(k,3))
@table(a_N,a_M)
def a_VF(a:Nat,j:Nat)->Real: return sum(a_VK(a,k)*ov(a_VP(a,k,0),a_VP(a,k,1),a_VP(a,k,2),a_VP(a,k,3),a_F(j,0),a_F(j,1),a_F(j,2),a_F(j,3)) for k in range(a_Nv))
@table(a_Nv,a_Nv,4)
def a_QG(k:Nat,l:Nat,d:Nat)->Real: return pr(a_V(k,0),a_V(k,d),a_V(l,0),a_V(l,d),d)
@table(a_Nv,a_Nv)
def a_QC(k:Nat,l:Nat)->Real: return two(k,l)*a_Vc(k)*a_Vc(l)*kk(a_V(k,0),a_V(k,1),a_V(k,2),a_V(k,3),a_V(l,0),a_V(l,1),a_V(l,2),a_V(l,3))
a_Qe=sum(max(0,a_QC(k,l)) if a_Mk(k,l)==0 else 0 for k in range(a_Nv) for l in range(k+1))
@table(a_Np,a_Nv,a_Nv)
def a_QA(c:Nat,k:Nat,l:Nat)->Real: return 0 if a_Mk(k,l)==0 else a_QC(k,l)*pw(pi/(a_QG(k,l,0)+a_Pa(c)))
@table(a_Np,a_Nv,a_Nv)
def a_QB(c:Nat,k:Nat,l:Nat)->Real: return 0 if a_Mk(k,l)==0 else -(a_QG(k,l,0)*a_Pa(c)/(a_QG(k,l,0)+a_Pa(c)))
assert all(a_Pa(a_Pc(i,j))==a_F(i,0)+a_F(j,0) for i in range(a_N) for j in range(a_N)) #pc
def a_QS(c:Nat,x:Real,y:Real,z:Real)->Real: return sum(0 if a_Mk(k,l)==0 else a_QA(c,k,l)*exp(a_QB(c,k,l)*ds(a_QG(k,l,1)-x,a_QG(k,l,2)-y,a_QG(k,l,3)-z)) for k in range(a_Nv) for l in range(k+1))
def a_BP(i:Nat,j:Nat,d:Nat)->Real: return pr(a_F(i,0),a_F(i,d),a_F(j,0),a_F(j,d),d)
@table(a_N,a_N)
def a_V2h(i:Nat,j:Nat)->Real: return (a_Qe*a_S(i,j)+kk(a_F(i,0),a_F(i,1),a_F(i,2),a_F(i,3),a_F(j,0),a_F(j,1),a_F(j,2),a_F(j,3))*a_QS(a_Pc(i,j),a_BP(i,j,1),a_BP(i,j,2),a_BP(i,j,3))) if j<=i else 0
@table(a_N,a_N)
def a_V2(i:Nat,j:Nat)->Real: return a_V2h(i,j) if j<=i else a_V2h(j,i)
@table(a_N,a_M)
def a_CS(b:Nat,j:Nat)->Real: return sum(a_Cf(b,i)*a_S(j,i) for i in range(a_M))-2*a_VF(b,j)
@table(a_N,a_N)
def a_HH(a:Nat,b:Nat)->Real: return a_Ka*a_Kin(a,b)+a_K0*a_S(a,b)+a_VF(a,b)-1/a_Dl*(a_V2(a,b)+sum(a_Cf(a,j)*a_CS(b,j) for j in range(a_M)))
@table(a_M,a_Nw)
def a_GF(i:Nat,k:Nat)->Real: return a_GT(i,a_N+k)*(a_Wc(k)*a_F(a_N+k,0)*pw(a_F(a_N+k,0)/pi))
@table(a_M,a_M)
def a_YYh(i:Nat,j:Nat)->Real: return ((a_Ka-a_Th)*a_GT(i,j)-sum(a_GF(i,k)*a_GT(j,a_N+k) for k in range(a_Nw))) if j<=i else 0
@table(a_M,a_M)
def a_YY(i:Nat,j:Nat)->Real: return a_YYh(i,j) if j<=i else a_YYh(j,i)
@table(a_M,a_N)
def a_XX(i:Nat,b:Nat)->Real: return 2*sum(a_GT(i,j)*a_Cf(b,j) for j in range(a_M))+2*(a_K0-a_Ka*a_Sg)*a_GT(i,b)
@table(a_M+a_N,a_M)
def a_Wm(a:Nat,j:Nat)->Real: return a_GT(a,j) if a<a_M else a_S(a-a_M,j)
@table(a_M+a_N,a_N)
def a_NW(a:Nat,j:Nat)->Real: return sum(a_Wm(a,i)*a_NN(j,i) for i in range(a_M))
assert psd(a_M+a_N,lambda a,b:((a_YY(a,b) if b<a_M else a_XX(a,b-a_M)) if a<a_M else (0 if b<a_M else a_HH(a-a_M,b-a_M)))+sum(a_NW(a,j)*a_Wm(b,j) for j in range(a_N))) #main

vn=sum(nZ(a)/nD(a,8) for a in range(8))
assert 0<a_T and b_T<0 and h_E+0.00000001<=a_Lb+a_T*(vn-(-3.580220)) and h_E+0.00000001<=b_Lb+b_T*(vn-(1.689624-0.00000001))
```

The certificate's arrays, by value or by size: h_N_ = 108; h_F: 108 × 4; h_C: 9 × 108; a_F: 1537 × 4; a_Cx: 56 × 4; a_Va: 180; a_Vc: 180; a_Be: 26; a_Kw: 26; a_Bt: 18; a_Bw: 18; a_Fx: 1372 × 4; a_Y: 202; a_C: 312 × 90; a_X: 312 × 60; a_H: 13 × 60; a_Z: 312 × 312; a_D1: 13 × 1537; a_D2: 312 × 1537; a_E1: 13; a_E2: 312; a_Mv: 9 × 420; a_Wc: 597; a_L: 420 × 420; a_Cf: 420 × 1537; a_Pa: 989; a_Ep: 65; a_Rc: 65; a_Lo: 20 × 3275 × 3; a_Hi: 20 × 3275 × 3; a_Me: 9002; a_Vo0: 180; a_Kb = [0, 1, 2, 3, 4, 5, 6, 7, 8, 9, 10, 11, 12, 13, 14, 15, 15, 15, 15, 16, 16, 16, 16, 17, 17, 17]; a_Kc0 = [0, 0, 0, 0, 0, 0, 0, 0, 0, 0, 0, 0, 0, 0, 0, 0, 1, 2, 8, 0, 1, 2, 8, 0, 1, 2]; a_Fb0: 1372; a_Hc0: 202; a_Ix0: 13 × 60; a_Mk: 180 × 180; a_Pc: 420 × 420; a_Ch: 20 × 3275; a_Ax: 20 × 3275; a_Gd0: 20 × 3275 × 3; a_Gt = [889, 3275, 1, 1, 1, 1, 1, 1, 1, 1, 1, 1, 1, 1, 1, 1, 1, 611, 415, 303]; a_N_ = 420; a_M_ = 1537; a_Nw_ = 597; a_Nv_ = 180; a_NH_ = 13; a_Nm_ = 24; a_Nf_ = 90; a_Nx_ = 60; a_Nh_ = 14; a_Ny_ = 202; a_Nk_ = 26; a_Nb_ = 18; a_Nc_ = 56; a_Nr_ = 9; a_Np_ = 989; a_Nt_ = 3275; a_Ng_ = 9001; a_T_ = 2.28; a_E_ = -1.0094048041112063; a_Th_ = 0.7840282401511836; a_Dl_ = 0.1545537957816996; a_Sg_ = 0.42903740227531595; b_F: 1137 × 4; b_Cx: 31 × 4; b_Va: 149; b_Vc: 149; b_Be: 27; b_Kw: 27; b_Bt: 19; b_Bw: 19; b_Fx: 598 × 4; b_Y: 178; b_C: 120 × 70; b_X: 120 × 44; b_H: 6 × 44; b_Z: 120 × 120; b_D1: 6 × 1137; ….

The calls to `show` printed:

```text
[-34.40740991791457067602855 +/- 9.09e-11]
[-56.84025974486004481253665 +/- 2.54e-9]
[-73.30305572795315367795599 +/- 5.38e-10]
```

## Proof

Comments that start with `-->` or `/->` are Lean's own output: what is new in the first goal and its hypotheses before the next tactic, apart from very long entries. In them, … is a subterm that hasn't changed since that goal or hypothesis was last shown.

```lean
-- Left out here: 1289 repetitive declarations (Config, unit, unitOf, …, sl).
section
open QM Finset Real Numerics
noncomputable section
namespace W
macro "sring" : tactic => `(tactic| ((repeat (refine Finset.sum_congr rfl ?_; intro _ _)); ring))
theorem tri (n : ℕ) (f : ℕ → ℕ → ℝ) (h : ∀ i j, f i j = f j i) :
    ∑ i ∈ range n, ∑ j ∈ range n, f i j = ∑ i ∈ range n, ∑ j ∈ range (i+1), two i j * f i j := by
  induction n with
  | zero => simp
  | succ n ih =>
    rw [sum_range_succ (fun i => ∑ j ∈ range (i+1), _), ← ih]
    have : ∑ j ∈ range n, two n j * f n j = 2 * ∑ j ∈ range n, f n j := by
      rw [mul_sum]; exact sc fun j hj => by simp [two, hj.ne]
    simp only [sum_range_succ, sum_add_distrib, this, h _ n]; simp [two]; ring
theorem symfill {n : ℕ} {f M : ℕ → ℕ → ℝ} (h : ∀ i < n, ∀ j < n, j ≤ i → f i j = M i j) (s : ∀ i j, M i j = M j i)
    {i j : ℕ} (hi : i < n) (hj : j < n) : (if j ≤ i then f i j else f j i) = M i j := by
  split_ifs with c
  --> c : j ≤ i  ⊢ f i j = M i j
  · exact h i hi j hj c
  --> c : ¬j ≤ i  ⊢ f j i = M i j
  · rw [s]; /-> ⊢ f j i = M j i -/ exact h j hj i hi (by omega)
def lin (n : ℕ) (A : ℕ → ℕ → ℝ) (x : ℕ → ℝ) (j : ℕ) : ℝ := ∑ i ∈ range n, x i * A i j
theorem quad_gram (n k : ℕ) (A B : ℕ → ℕ → ℝ) (x : ℕ → ℝ) :
    quad n (fun a b => ∑ j ∈ range k, A a j * B b j) x = ∑ j ∈ range k, lin n A x j * lin n B x j := by
  rw [quad_sum]; refine sc fun j _ => ?_
  --> j : ℕ;  x✝ : j < k  ⊢ quad n (fun a b => A a j * B b j) x = lin n A x j * lin n B x j
  rw [quad_outer]; /-> ⊢ (∑ i ∈ range n, A i j * x i) * ∑ i ∈ range n, B i j * x i = lin n A x j * lin n B x j -/ simp only [lin, mul_comm]
theorem lin_dot (n m : ℕ) (A : ℕ → ℕ → ℝ) (x z : ℕ → ℝ) :
    ∑ j ∈ range m, lin n A x j * z j = ∑ i ∈ range n, x i * ∑ j ∈ range m, A i j * z j := by
  simp only [lin, sum_mul, mul_sum]; rw [sum_comm]; /-> ⊢ ∑ y ∈ range n, ∑ x_1 ∈ range m, x y * A y x_1 * z x_1 = ∑ x_1 ∈ range n, ∑ i ∈ range m, x x_1 * (A x_1 i * z i) -/ sring
theorem quad_lin (n : ℕ) (A : ℕ → ℕ → ℝ) (x : ℕ → ℝ) : quad n A x = ∑ j ∈ range n, lin n A x j * x j := by
  simp only [lin, quad, sum_mul]; /-> ⊢ ∑ i ∈ range n, ∑ j ∈ range n, x i * A i j * x j = ∑ j ∈ range n, ∑ i ∈ range n, x i * A i j * x j -/ rw [sum_comm]
theorem solve {n : ℕ} {G : ℕ → ℕ → ℝ} {z : ℕ → ℝ} {t : ℝ} (h : ∀ y : ℕ → ℝ, 2 * ∑ i ∈ range n, y i * z i - quad n G y ≤ t) :
    ∃ y, ∀ j < n, lin n G y j = z j := by
  let v : Fin n → Fin n → ℝ := fun i j => G i j
  have : (fun j : Fin n => z j) ∈ Submodule.span ℝ (Set.range v) := by
    by_contra hn
    --> hn : (fun j => z ↑j) ∉ Submodule.span ℝ (Set.range v)  ⊢ False
    obtain ⟨f, h1, h2⟩ := Submodule.exists_le_ker_of_notMem hn
    --> f : (Fin n → ℝ) →ₗ[ℝ] ℝ;  h1 : (f fun j => z ↑j) ≠ 0;  h2 : Submodule.span ℝ (Set.range v) ≤ f.ker
    let y : ℕ → ℝ := fun i => f fun j => if i = j.1 then 1 else 0
    have e (w : ℕ → ℝ) : ∑ i ∈ range n, y i * w i = f fun j => w j := by
      rw [f.pi_apply_eq_sum_univ, sum_range]; /-> ⊢ ∑ i, y ↑i * w ↑i = ∑ i, w ↑i • f fun j => if i = j then 1 else 0 -/ simp [y, Fin.ext_iff, mul_comm]
    have k (s : ℝ) : 2 * (s * f fun j => z j) ≤ t := by
      have q : quad n G (fun i => s * y i) = 0 := sum_eq_zero fun i hi => by
        --> i : ℕ;  hi : i ∈ range n  ⊢ ∑ j ∈ range n, (fun i => s * y i) i * G i j * (fun i => s * y i) j = 0
        have a : f (fun j => G i j) = 0 := h2 (Submodule.subset_span ⟨⟨i, mem_range.1 hi⟩, rfl⟩)
        rw [← mul_zero (s*s*y i), ← a, ← e, mul_sum]; /-> ⊢ … = ∑ i_1 ∈ range n, s * s * y i * (y i_1 * G i i_1) -/ sring
      simpa only [q, mul_assoc, ← mul_sum, e, sub_zero] using h fun i => s * y i
    have := k ((t/2+1) / f fun j => z j)
    --> this : 2 * (((t / 2 + 1) / f fun j => z ↑j) * f fun j => z ↑j) ≤ t
    rw [div_mul_cancel₀ _ h1] at this; /-> this : 2 * (t / 2 + 1) ≤ t -/ linarith
  obtain ⟨c, hc⟩ := (Submodule.mem_span_range_iff_exists_fun ℝ).1 this
  --> c : Fin n → ℝ;  hc : ∑ i, c i • v i = fun j => z ↑j
  exact ⟨fun i => if h : i < n then c ⟨i,h⟩ else 0, fun j hj => by simpa [lin, sum_range, v] using congrFun hc ⟨j,hj⟩⟩

notation "Fn" => Space → ℝ
def pt (g : ℕ → ℝ) : Space := !₂[g 1, g 2, g 3]
def gs (g : ℕ → ℝ) (y : Space) : ℝ := exp (-g 0 * ‖y - pt g‖^2)
def OV (g h : ℕ → ℝ) := ov (g 0) (g 1) (g 2) (g 3) (h 0) (h 1) (h 2) (h 3)
def KK (g h : ℕ → ℝ) := kk (g 0) (g 1) (g 2) (g 3) (h 0) (h 1) (h 2) (h 3)
def KIN (g h : ℕ → ℝ) := kin (g 0) (g 1) (g 2) (g 3) (h 0) (h 1) (h 2) (h 3)
def REP (g h : ℕ → ℝ) := rep (g 0) (g 1) (g 2) (g 3) (h 0) (h 1) (h 2) (h 3)
def PR (g h : ℕ → ℝ) (d : ℕ) := pr (g 0) (g d) (h 0) (h d) d
def ip (f g : Fn) : ℝ := ∫ y, f y * g y
def TT (f g : Fn) : ℝ := form₁ (fun _ => 0) f g
def cb (n : ℕ) (f : ℕ → Fn) (c : ℕ → ℝ) : Fn := fun y => ∑ i ∈ range n, c i * f i y
theorem ns (y : Space) : ‖y‖^2 = y 0^2 + y 1^2 + y 2^2 := by
  rw [EuclideanSpace.real_norm_sq_eq, Fin.sum_univ_three]
variable {g h : ℕ → ℝ}
theorem npt (g h : ℕ → ℝ) : ‖pt g - pt h‖^2 = ds (g 1-h 1) (g 2-h 2) (g 3-h 3) := by
  rw [ns]; simp [pt, ds]; /-> ⊢ (g 1 - h 1) ^ 2 + (g 2 - h 2) ^ 2 + (g 3 - h 3) ^ 2 = (g 1 - h 1) * (g 1 - h 1) + (g 2 - h 2) * (g 2 - h 2) + (g 3 - h 3) * (g 3 - h 3) -/ ring
theorem gs_pos (g y) : 0 < gs g y := exp_pos _
theorem tg (a : 0 < g 0) : Trial (gs g) := by unfold gs; /-> ⊢ Trial fun y => rexp (-g 0 * ‖y - pt g‖ ^ 2) -/ fun_prop (disch := assumption)
theorem sg (a : 0 ≤ g 0) : Slow (gs g) := (Tempered.gaussian (by fun_prop) a).slow
theorem PR0 : PR g h 0 = g 0 + h 0 := by simp [PR, pr]
theorem PRp (a : 0 < g 0) (b : 0 < h 0) : 0 < PR g h 0 := by rw [PR0]; /-> ⊢ 0 < g 0 + h 0 -/ positivity
theorem gs_mul (a : 0 < g 0) (b : 0 < h 0) (y) : gs g y * gs h y = KK g h * gs (PR g h) y := by
  simp only [gs, KK, kk, ← exp_add, ns]; congr 1; simp [pt, PR, pr, ds]; field_simp; ring
theorem gs_h (g y) : gs g y = hermiteGauss (g 0) 0 (pt g - y) := by rw [hermiteGauss_zero, norm_sub_rev]; /-> ⊢ gs g y = rexp (-g 0 * ‖y - pt g‖ ^ 2) -/ rfl
theorem pw_eq {q : ℝ} (h : 0 ≤ q) : pw q = √q^3 := by rw [pw, pow_succ, sq_sqrt h]
theorem ip_gs (a : 0 < g 0) (b : 0 < h 0) : ip (gs g) (gs h) = OV g h := by
  simp only [ip, gs_h]; rw [hermiteGauss_overlap a b.le, add_zero, hermiteGauss_zero, npt]
  --> ⊢ (-1) ^ (0 0 + 0 1 + 0 2) * √(π / (g 0 + h 0)) ^ 3 * rexp (-(g 0 * h 0 / (g 0 + h 0)) * ds (g 1 - h 1) (g 2 - h 2) (g 3 - h 3)) = OV g h
  simp only [OV, ov]; rw [pw_eq (by positivity)]; /-> ⊢ … = √(π / (g 0 + h 0)) ^ 3 * rexp (-(g 0 * h 0 / (g 0 + h 0)) * ds (g 1 - h 1) (g 2 - h 2) (g 3 - h 3)) -/ simp
theorem ff_eq (x : ℝ) : ff x = boys 0 x := by
  simp only [ff]; split_ifs with c
  --> c : x < 12345e-8  ⊢ boys 0 x = boys 0 x
  · rfl
  --> c : ¬x < 12345e-8  ⊢ sqpi * erf √x / √x = boys 0 x
  have p : 0 < x := by linarith [not_lt.1 c]
  have a := softCoulomb_eq_erf 1 (sqrt_pos.2 p).ne'
  --> a : softCoulomb 1 √x = erf (1 * √x) / √x
  rw [softCoulomb_eq_boys, sq_sqrt p.le] at a
  --> a : 2 * 1 / √π * boys 0 (1 ^ 2 * x) = erf (1 * √x) / √x
  simp only [one_mul, one_pow] at a
  --> a : 2 * 1 / √π * boys 0 x = erf √x / √x
  rw [mul_div_assoc, ← a, sqpi]; /-> ⊢ √π / 2 * (2 * 1 / √π * boys 0 x) = boys 0 x -/ field_simp
theorem hc0 (p : ℝ) (X : Space) : hermiteCoulomb 0 p 0 X = ff (p * ‖X‖^2) := by
  simp only [ff_eq, hermiteCoulomb, boys, hermiteGauss_zero]; congr 1; ext w; /-> w : ℝ  ⊢ (-2 * (p * w ^ 2)) ^ 0 * rexp (-(p * w ^ 2) * ‖X‖ ^ 2) = w ^ (2 * 0) * rexp (-(p * ‖X‖ ^ 2) * w ^ 2) -/ ring_nf
theorem rep_gs (a : 0 < g 0) (b : 0 < h 0) : ∫ x, ∫ y, gs g x * gs h y / ‖x-y‖ = REP g h := by
  simp only [gs_h]; rw [hermiteGauss_repulsion a b, add_zero, hc0, npt]; /-> ⊢ 2 * π ^ 2 * √(π / (g 0 + h 0)) / (g 0 * h 0) * ((-1) ^ (0 0 + 0 1 + 0 2) * ff (g 0 * h 0 / (g 0 + h 0) * ds (g 1 - h 1) (g 2 - h 2) (g 3 - h 3))) = REP g h -/ simp [REP, rep]
theorem cou_gs (a : 0 < g 0) (h) : ∫ x, 1 / ‖x - pt h‖ * gs g x = 2*π/g 0 * ff (g 0 * ds (g 1-h 1) (g 2-h 2) (g 3-h 3)) := by
  simp only [gs_h]; /-> ⊢ ∫ (x : Space), 1 / ‖x - pt h‖ * hermiteGauss (g 0) 0 (pt g - x) = … -/ rw [hermiteGauss_coulomb a, hc0, npt]
theorem TT_gs (a : 0 < g 0) (b : 0 < h 0) : TT (gs g) (gs h) = KIN g h := by
  have e (g) : gs g = gto (g 0) (pt g) 0 := by ext; /-> x✝ : Space  ⊢ gs g x✝ = gto (g 0) (pt g) 0 x✝ -/ simp [gto, gs]
  have p := add_pos a b
  --> p : 0 < g 0 + h 0
  have s (A B : ℝ) : qm_slopes (g 0) A 0 (h 0) B 0 = 2*(g 0*h 0/(g 0+h 0))*(1-2*(g 0*h 0/(g 0+h 0))*(A-B)^2) * qm_overlap (g 0) A 0 (h 0) B 0 := by
    simp [qm_slopes, qm_overlap, qm_product, qm_expansion]; field_simp; /-> ⊢ 2 * g 0 * h 0 * (A - B) * (B - A) + (g 0 + h 0) = g 0 + h 0 - 2 * g 0 * h 0 * (A - B) ^ 2 -/ ring
  have o := ip_gs a b
  --> o : ip (gs g) (gs h) = OV g h
  rw [OV] at o
  --> o : ip (gs g) (gs h) = ov (g 0) (g 1) (g 2) (g 3) (h 0) (h 1) (h 2) (h 3)
  rw [TT, form₁_eq (by fun_prop) (tg a) (tg b), KIN, kin, ← o]
  --> ⊢ ∑ k, (∫ (x : Space), pd (unit k) (gs g) x * pd (unit k) (gs h) x) / 2 + ∫ (x : Space), 0 * (gs g x * gs h x) = g 0 * h 0 / (g 0 + h 0) * (3 - 2 * (g 0 * h 0 / (g 0 + h 0)) * ds (g 1 - h 1) (g 2 - h 2) (g 3 - h 3)) * ip (gs g) (gs h)
  simp only [e, ip, gto_slopes p, gto_overlap p, Fin.sum_univ_three, Fin.prod_univ_three]
  simp [s, pt, ds]; ring
theorem ip_comm (f g) : ip f g = ip g f := by simp only [ip, mul_comm]
theorem TT_comm (f g) : TT f g = TT g f := form₁_comm ..
variable {n m : ℕ} {f f' : ℕ → Fn} {u v w : Fn}
theorem tcb (h : ∀ i < n, Trial (f i)) (c) : Trial (cb n f c) :=
  Trial.sum _ fun i hi => (h i (mem_range.1 hi)).const_mul _
theorem tmul (a : Trial u) (b : Trial v) : Trial fun y => u y * v y := by fun_prop
theorem ip_cb (h : ∀ i < n, Trial (f i)) (hu : Trial u) (c) : ip (cb n f c) u = ∑ i ∈ range n, c i * ip (f i) u := by
  simp only [ip, cb, sum_mul, mul_assoc]
  --> ⊢ ∫ (y : Space), ∑ x ∈ range n, c x * (f x y * u y) = ∑ i ∈ range n, c i * ∫ (y : Space), f i y * u y
  rw [integral_finsetSum _ fun i hi => by have := h i (mem_range.1 hi); /-> i : ℕ;  hi : i ∈ range n;  this : Trial (f i)  ⊢ Integrable (fun y => c i * (f i y * u y)) volume -/ fun_prop]
  --> ⊢ ∑ i ∈ range n, ∫ (a : Space), c i * (f i a * u a) = ∑ i ∈ range n, c i * ∫ (y : Space), f i y * u y
  simp only [integral_const_mul]
theorem ip_cb' (h : ∀ i < n, Trial (f i)) (hu : Trial u) (c) : ip u (cb n f c) = ∑ i ∈ range n, c i * ip u (f i) := by
  simp only [ip_comm u, ip_cb h hu]
theorem ip_quad (h : ∀ i < n, Trial (f i)) (c) : ip (cb n f c) (cb n f c) = quad n (fun i j => ip (f i) (f j)) c := by
  rw [ip_cb h (tcb h c)]; refine sc fun i hi => ?_
  --> i : ℕ;  hi : i < n
  --> ⊢ c i * ip (f i) (cb n f c) = ∑ j ∈ range n, c i * (fun i j => ip (f i) (f j)) i j * c j
  rw [ip_cb' h (h i hi), mul_sum]; /-> ⊢ ∑ i_1 ∈ range n, c i * (c i_1 * ip (f i) (f i_1)) = ∑ j ∈ range n, c i * (fun i j => ip (f i) (f j)) i j * c j -/ exact sc fun _ _ => by ring
theorem TT_cb (h : ∀ i < n, Trial (f i)) (hu : Trial u) (c) : TT (cb n f c) u = ∑ i ∈ range n, c i * TT (f i) u :=
  form₁_sum (by fun_prop) _ _ (fun i hi => h i (mem_range.1 hi)) hu
theorem TT_quad (h : ∀ i < n, Trial (f i)) (c) : TT (cb n f c) (cb n f c) = quad n (fun i j => TT (f i) (f j)) c :=
  form₁_sum_sum (by fun_prop) _ _ _ _ (fun i hi => h i (mem_range.1 hi)) (fun i hi => h i (mem_range.1 hi))
theorem TT_add (a : Trial u) (b : Trial v) (c : Trial w) (t : ℝ) : TT (fun y => u y + t * v y) w = TT u w + t * TT v w := by
  rw [TT, form₁_add (by fun_prop) a (by fun_prop) c, form₁_const_mul]; /-> ⊢ form₁ (fun x => 0) u w + t * form₁ (fun x => 0) v w = TT u w + t * TT v w -/ rfl
theorem ip_add (a : Trial u) (b : Trial v) (c : Trial w) (t : ℝ) : ip (fun y => u y + t * v y) w = ip u w + t * ip v w := by
  simp only [ip, add_mul, mul_assoc]; rw [integral_add (by fun_prop) (by fun_prop), integral_const_mul]
theorem TT_sq (a : Trial u) (b : Trial v) (t : ℝ) : TT (fun y => u y + t * v y) (fun y => u y + t * v y) = TT u u + 2*t*TT v u + t^2*TT v v := by
  rw [TT_add a b (by fun_prop), TT_comm u, TT_comm v, TT_add a b a, TT_add a b b, TT_comm u v]; /-> ⊢ TT u u + t * TT v u + t * (TT v u + t * TT v v) = TT u u + 2 * t * TT v u + t ^ 2 * TT v v -/ ring
theorem ip_sq (a : Trial u) (b : Trial v) (t : ℝ) : ip (fun y => u y + t * v y) (fun y => u y + t * v y) = ip u u + 2*t*ip v u + t^2*ip v v := by
  rw [ip_add a b (by fun_prop), ip_comm u, ip_comm v, ip_add a b a, ip_add a b b, ip_comm u v]; /-> ⊢ ip u u + t * ip v u + t * (ip v u + t * ip v v) = ip u u + 2 * t * ip v u + t ^ 2 * ip v v -/ ring
theorem TT_self (a : Trial u) : TT u u = (∫ x, gradSq u x) / 2 := by
  rw [TT, form₁_self (by fun_prop) a]; simp
theorem TT_nn (a : Trial u) : 0 ≤ TT u u := by
  rw [TT_self a]; /-> ⊢ 0 ≤ (∫ (x : Space), gradSq u x) / 2 -/ exact div_nonneg (integral_nonneg fun x => by unfold gradSq; positivity) zero_le_two
theorem ip_nn (u) : 0 ≤ ip u u := integral_nonneg fun _ => mul_self_nonneg _
theorem ip_smul (t : ℝ) (u v : Fn) : ip (fun y => t * u y) v = t * ip u v := by simp only [ip, mul_assoc, integral_const_mul]
theorem nuc : nuclei = nucleiOf 8 nZ fun a d => nR a (d+1) := by
  simp [nuclei, nucleiOf, List.range_succ, nZ, nR]
theorem nuc_rep : nuclearRepulsion nuclei = nnr 8 := by rw [nuc, nuclearRepulsion_nucleiOf]; /-> ⊢ ∑ a ∈ range 8, ∑ b ∈ range a, nZ a * nZ b / √(∑ k ∈ range 3, (nR a (k + 1) - nR b (k + 1)) ^ 2) = nnr 8 -/ rfl
theorem nuc_sum (f : ℝ × Space → ℝ) : (nuclei.map f).sum = ∑ a ∈ range 8, f (nZ a, pt (nR a)) := by
  rw [nuc, sum_nucleiOf]; /-> ⊢ ∑ a ∈ range 8, f (nZ a, !₂[nR a (0 + 1), nR a (1 + 1), nR a (2 + 1)]) = ∑ a ∈ range 8, f (nZ a, pt (nR a)) -/ rfl
end W
end
end

-- Module Dual
section
open QM Finset Real Numerics
noncomputable section
namespace W
variable {u f : Fn}
theorem wdi (k : Fin 3) : WeakDeriv (unit k) (fun x : Space => ‖x‖⁻¹) fun x => -(x k / ‖x‖^3) := …  -- left out, as it's proved elsewhere
theorem fund0 (hu : Test u) : ∫ x, ‖x‖⁻¹ * lap u x = -(4*π) * u 0 := …  -- left out, as it's proved elsewhere
theorem fund (hu : Test u) (x : Space) : ∫ y, lap u y / ‖x - y‖ = -(4*π) * u x := by
  have t : Test fun y => u (y - -x) := ⟨hu.smooth.comp (by fun_prop), hu.compact.comp_homeomorph (Homeomorph.subRight (-x))⟩
  have e (v) (f : Fn) : pd v (fun y => f (y - -x)) = fun y => pd v f (y - -x) := funext fun _ => pd_translate _
  have := fund0 t
  simp only [lap, e] at this
  rw [← integral_add_right_eq_self _ x]; simpa [lap, div_eq_inv_mul] using this
theorem dual (hf : Trial f) (hu : Trial u) : 2 * ip f u - (∫ x, ∫ y, f x * f y / ‖x-y‖) / (2*π) ≤ TT u u := by
  obtain ⟨F, hF⟩ := hu.exists_approximates
  --> F : ℕ → Space → ℝ;  hF : Approximates F u
  refine le_of_tendsto_of_tendsto' (((hF.value.integral_mul hf.weight).const_mul 2).sub_const _) (hF.tendsto_form₁ hF (by fun_prop)) fun i => ?_
  --> i : ℕ  ⊢ (2 * ∫ (x : Space), f x * F i x) - … ≤ form₁ (fun x => 0) (F i) (F i)
  have t := hF.test i
  --> t : Test (F i)
  generalize F i = w at t
  --> w : Space → ℝ;  t : Test w  ⊢ (2 * ∫ (x : Space), f x * w x) - … ≤ form₁ (fun x => 0) w w
  have h := coulomb_tangent_le hf.rapid (g := fun y => -(1/2) * lap w y) (by fun_prop)
  --> h : (2 * ∫ (x : Space) (y : Space), f x * (-(1 / 2) * lap w y) / ‖x - y‖) - ∫ (x : Space) (y : Space), -(1 / 2) * lap w x * (-(1 / 2) * lap w y) / ‖x - y‖ ≤ ∫ (x : Space) (y : Space), f x * f y / ‖x - y‖
  have e (g : Fn) : ∫ x, ∫ y, g x * (-(1/2) * lap w y) / ‖x-y‖ = 2*π * ∫ x, g x * w x := by
    rw [← integral_const_mul]; congr 1; ext x
    --> x : Space  ⊢ ∫ (y : Space), g x * (-(1 / 2) * lap w y) / ‖x - y‖ = 2 * π * (g x * w x)
    simp only [mul_div_assoc, integral_const_mul, fund t]; /-> ⊢ g x * (-(1 / 2) * (-(4 * π) * w x)) = 2 * π * (g x * w x) -/ ring
  have k : ∫ x, -(1/2) * lap w x * w x = form₁ (fun _ => 0) w w := by
    rw [form₁_eq (by fun_prop) t.trial t.trial]
    --> ⊢ … = ∑ k, (∫ (x : Space), pd (unit k) w x * pd (unit k) w x) / 2 + ∫ (x : Space), 0 * (w x * w x)
    simp only [mul_assoc, integral_const_mul, lap, sum_mul]
    --> ⊢ -(1 / 2) * ∫ (a : Space), ∑ i, pd (unit i) (pd (unit i) w) a * w a = … + 0 * ∫ (a : Space), w a * w a
    rw [integral_finsetSum _ fun k _ => by fun_prop]
    --> ⊢ -(1 / 2) * ∑ i, ∫ (a : Space), pd (unit i) (pd (unit i) w) a * w a = …
    simp only [zero_mul, add_zero, mul_sum]; refine sum_congr rfl fun k _ => ?_
    --> k : Fin 3;  x✝ : k ∈ univ  ⊢ -(1 / 2) * ∫ (a : Space), pd (unit k) (pd (unit k) w) a * w a = …
    rw [by_parts (f := pd (unit k) w) (Test.tempered (by fun_prop)) t.trial]; /-> ⊢ … = (-∫ (x : Space), pd (unit k) (pd (unit k) w) x * w x) / 2 -/ ring
  --> k : ∫ (x : Space), -(1 / 2) * lap w x * w x = form₁ (fun x => 0) w w
  rw [e, e, k] at h
  --> h : 2 * (2 * π * ∫ (x : Space), f x * w x) - 2 * π * form₁ (fun x => 0) w w ≤ …
  rw [sub_le_comm, le_div_iff₀ (by positivity)]; /-> ⊢ ((2 * ∫ (x : Space), f x * w x) - form₁ (fun x => 0) w w) * (2 * π) ≤ ∫ (x : Space) (y : Space), f x * f y / ‖x - y‖ -/ linarith
theorem dual_cb {m : ℕ} {F : ℕ → ℕ → ℝ} (p : ∀ i < m, 0 < F i 0) (hu : Trial u) (y : ℕ → ℝ) :
    2 * ∑ i ∈ range m, y i * ip (gs (F i)) u - quad m (fun i j => REP (F i) (F j) / (2*π)) y ≤ TT u u := by
  have t i (hi : i < m) := tg (p i hi)
  --> t : ∀ i < m, Trial (gs (F i))
  refine le_trans (le_of_eq ?_) (dual (tcb t y) hu)
  --> ⊢ … = 2 * ip (cb m (fun i => gs (F i)) y) u - (∫ (x : Space) (y_1 : Space), cb m (fun i => gs (F i)) y x * cb m (fun i => gs (F i)) y y_1 / ‖x - y_1‖) / (2 * π)
  rw [ip_cb t hu]; congr 1
  --> ⊢ quad m (fun i j => REP (F i) (F j) / (2 * π)) y = (∫ (x : Space) (y_1 : Space), cb m (fun i => gs (F i)) y x * cb m (fun i => gs (F i)) y y_1 / ‖x - y_1‖) / (2 * π)
  simp only [cb]
  --> ⊢ … = (∫ (x : Space) (y_1 : Space), ((∑ x_1 ∈ range m, y x_1 * gs (F x_1) x) * ∑ x ∈ range m, y x * gs (F x) y_1) / ‖x - y_1‖) / (2 * π)
  rw [repulsion_sum_sum _ _ _ _ (fun i h => (t i (mem_range.1 h)).rapid) (fun i h => (t i (mem_range.1 h)).rapid)]
  --> ⊢ … = (∑ i ∈ range m, y i * ∑ j ∈ range m, y j * ∫ (x : Space) (y : Space), gs (F i) x * gs (F j) y / ‖x - y‖) / (2 * π)
  simp only [mul_sum, sum_div]
  --> ⊢ … = ∑ x ∈ range m, ∑ i ∈ range m, y x * (y i * ∫ (x_1 : Space) (y : Space), gs (F x) x_1 * gs (F i) y / ‖x_1 - y‖) / (2 * π)
  exact sc fun i hi => sc fun j hj => by rw [rep_gs (p i hi) (p j hj)]; /-> i : ℕ;  hi : i < m;  j : ℕ;  hj : j < m  ⊢ y i * (fun i j => REP (F i) (F j) / (2 * π)) i j * y j = y i * (y j * REP (F i) (F j)) / (2 * π) -/ ring
theorem poinc {g : ℕ → ℝ} (a : 0 < g 0) (hu : Trial u) :
    g 0 * (∫ x, gs g x * u x^2) - g 0 * pw (g 0/π) * ip (gs g) u^2 ≤ (∫ x, gs g x * gradSq u x) / 2 := by
  have h := gaussian_poincare a (pt g) 1 hu
  --> h : (2 * g 0 * ↑1 * ∫ (x : Space), rexp (-g 0 * ‖x - pt g‖ ^ 2) * u x ^ 2) - ∑ m ∈ shellsBelow 1, 2 * g 0 * (↑1 - ↑(m 0) - ↑(m 1) - ↑(m 2)) * (∫ (x : Space), oscillatorState (fun x => g 0) (pt g) m x * rexp (-(g 0 / 2) * ‖x - pt g‖ ^ 2) * u x) ^ 2 ≤ ∫ (x : Space), rexp (-g 0 * ‖x - pt g‖ ^ 2) * gradSq u x
  have e (x) : oscillatorState (fun _ => g 0) (pt g) ![0,0,0] x * exp (-(g 0/2) * ‖x - pt g‖^2) * u x = √(√(g 0/π))^3 * (gs g x * u x) := by
    have : gs g x = exp (-(g 0/2) * ‖x - pt g‖^2)^2 := by rw [sq (rexp _), ← exp_add, gs]; /-> ⊢ rexp (-g 0 * ‖x - pt g‖ ^ 2) = rexp (-(g 0 / 2) * ‖x - pt g‖ ^ 2 + -(g 0 / 2) * ‖x - pt g‖ ^ 2) -/ ring_nf
    rw [this, HermiteGaussian.exp_norm_sq]
    --> ⊢ (… * ∏ k, rexp (-(g 0 / 2) * (x - pt g).ofLp k ^ 2)) * u x = √√(g 0 / π) ^ 3 * ((∏ k, rexp (-(g 0 / 2) * (x - pt g).ofLp k ^ 2)) ^ 2 * u x)
    simp [oscillatorState, oscillatorMode, Fin.prod_univ_three]; ring
  --> e : ∀ (x : Space), oscillatorState (fun x => g 0) (pt g) ![0, 0, 0] x * rexp (-(g 0 / 2) * ‖x - pt g‖ ^ 2) * u x = √√(g 0 / π) ^ 3 * (gs g x * u x)
  rw [sum_shellsBelow] at h
  --> h : … - ∑ i ∈ range 1, ∑ j ∈ range (1 - i), ∑ k ∈ range (1 - i - j), 2 * g 0 * (↑1 - ↑(![i, j, k] 0) - ↑(![i, j, k] 1) - ↑(![i, j, k] 2)) * (∫ (x : Space), oscillatorState (fun x => g 0) (pt g) ![i, j, k] x * rexp (-(g 0 / 2) * ‖x - pt g‖ ^ 2) * u x) ^ 2 ≤ …
  simp only [sum_range_one, Nat.sub_zero, e, integral_const_mul] at h
  --> h : … - 2 * g 0 * (↑1 - ↑(![0, 0, 0] 0) - ↑(![0, 0, 0] 1) - ↑(![0, 0, 0] 2)) * (√√(g 0 / π) ^ 3 * ∫ (a : Space), gs g a * u a) ^ 2 ≤ …
  rw [mul_pow, pow_right_comm, sq_sqrt (sqrt_nonneg _), ← pw_eq (by positivity)] at h
  --> h : … - … * (pw (g 0 / π) * (∫ (a : Space), gs g a * u a) ^ 2) ≤ …
  simp [gs, ip] at h ⊢; linarith
theorem rough {n : ℕ} {F : ℕ → ℕ → ℝ} {c : ℕ → ℝ} {θ d : ℝ} {v : Fn} (hv : Trial v) (p : ∀ i < n, 0 < F i 0) (hc : ∀ i < n, 0 ≤ c i)
    (h1 : ∀ x, ∑ i ∈ range n, c i * gs (F i) x ≤ θ) (h2 : ∀ x, d ≤ ∑ i ∈ range n, c i * F i 0 * gs (F i) x + v x) (hu : Trial u) :
    d * ip u u - ∑ i ∈ range n, c i * F i 0 * pw (F i 0/π) * ip (gs (F i)) u^2 ≤ θ * TT u u + ip (fun x => v x * u x) u := by
  have t i (hi : i ∈ range n) := tg (p i (mem_range.1 hi))
  --> t : ∀ i ∈ range n, Trial (gs (F i))
  have I1 i (hi : i ∈ range n) : Integrable fun x => c i * (gs (F i) x * gradSq u x) := by have := t i hi; /-> this : Trial (gs (F i)) -/ fun_prop
  have I2 i (hi : i ∈ range n) : Integrable fun x => c i * (F i 0 * (gs (F i) x * u x^2)) := by have := t i hi; fun_prop
  have a := integral_mono (integrable_finsetSum _ I1) (g := fun x => θ * gradSq u x) (by fun_prop) fun x => by
    --> x : Space  ⊢ ∑ i ∈ range n, c i * (gs (F i) x * gradSq u x) ≤ (fun x => θ * gradSq u x) x
    simp only [← mul_assoc, ← sum_mul]; /-> ⊢ (∑ i ∈ range n, c i * gs (F i) x) * gradSq u x ≤ θ * gradSq u x -/ exact mul_le_mul_of_nonneg_right (h1 x) (by unfold gradSq; /-> ⊢ 0 ≤ ∑ k, pd (unit k) u x ^ 2 -/ positivity)
  --> a : ∫ (x : Space), ∑ i ∈ range n, c i * (gs (F i) x * gradSq u x) ≤ ∫ (x : Space), θ * gradSq u x
  have b := integral_mono (f := fun x => d * (u x*u x) - v x*u x*u x) (by fun_prop) (integrable_finsetSum _ I2) fun x => by
    --> x : Space
    --> ⊢ (fun x => d * (u x * u x) - v x * u x * u x) x ≤ ∑ i ∈ range n, c i * (F i 0 * (gs (F i) x * u x ^ 2))
    simp only [← mul_assoc, ← sum_mul]; /-> ⊢ d * u x * u x - v x * u x * u x ≤ (∑ i ∈ range n, c i * F i 0 * gs (F i) x) * u x ^ 2 -/ nlinarith [mul_le_mul_of_nonneg_right (h2 x) (sq_nonneg (u x))]
  --> b : ∫ (x : Space), d * (u x * u x) - v x * u x * u x ≤ ∫ (x : Space), ∑ i ∈ range n, c i * (F i 0 * (gs (F i) x * u x ^ 2))
  rw [integral_finsetSum _ I1] at a
  --> a : ∑ i ∈ range n, ∫ (a : Space), c i * (gs (F i) a * gradSq u a) ≤ ∫ (x : Space), θ * gradSq u x
  rw [integral_finsetSum _ I2, integral_sub (by fun_prop) (by fun_prop)] at b
  --> b : (∫ (a : Space), d * (u a * u a)) - ∫ (a : Space), v a * u a * u a ≤ ∑ i ∈ range n, ∫ (a : Space), c i * (F i 0 * (gs (F i) a * u a ^ 2))
  have k := sl fun i hi => mul_le_mul_of_nonneg_left (poinc (p i hi) hu) (hc i hi)
  --> k : ∑ i ∈ range n, c i * ((F i 0 * ∫ (x : Space), gs (F i) x * u x ^ 2) - F i 0 * pw (F i 0 / π) * ip (gs (F i)) u ^ 2) ≤ ∑ i ∈ range n, c i * ((∫ (x : Space), gs (F i) x * gradSq u x) / 2)
  simp only [mul_sub, sum_sub_distrib, ← mul_div_assoc, ← sum_div] at k
  --> k : ∑ x ∈ range n, c x * (F x 0 * ∫ (x_1 : Space), gs (F x) x_1 * u x_1 ^ 2) - ∑ x ∈ range n, c x * (F x 0 * pw (F x 0 / π) * ip (gs (F x)) u ^ 2) ≤ (∑ i ∈ range n, c i * ∫ (x : Space), gs (F i) x * gradSq u x) / 2
  rw [TT_self hu]; simp only [integral_const_mul, ip, mul_assoc] at a b k ⊢; linarith
end W
end
end

-- Module One
section
open QM Finset Real Numerics
noncomputable section
namespace W
variable {n m : ℕ} {f : ℕ → Fn} {u v w : Fn}
theorem REP_comm (g h) : REP g h = REP h g := by
  simp only [REP, rep, ← npt, norm_sub_rev (pt g), add_comm (g 0), mul_comm (g 0)]
theorem cut (h : n ≤ m) (c : ℕ → ℝ) : ∑ i ∈ range m, (if i < n then c i else 0) = ∑ i ∈ range n, c i := by
  rw [← sum_filter]; congr 1; ext; simp; omega
theorem tsplit {σ : ℝ} (hσ : 0 ≤ σ) (t : ∀ i < n, Trial (f i)) (hu : Trial u) :
    ∃ c w, Trial w ∧ u = (fun y => w y + 1 * cb n f c y) ∧ ∀ d, TT (cb n f d) w = -σ * ip (cb n f d) w := by
  obtain ⟨c, hc⟩ := solve (n := n) (G := fun i j => TT (f i) (f j) + σ * ip (f i) (f j)) (z := fun i => TT (f i) u + σ * ip (f i) u) (t := TT u u + σ * ip u u) fun y => by
    --> y : ℕ → ℝ
    --> ⊢ 2 * ∑ i ∈ range n, y i * (TT (f i) u + σ * ip (f i) u) - quad n (fun i j => TT (f i) (f j) + σ * ip (f i) (f j)) y ≤ TT u u + σ * ip u u
    have a := TT_nn (hu.add ((tcb t y).const_mul (-1)))
    --> a : 0 ≤ TT (fun x => u x + -1 * cb n f y x) fun x => u x + -1 * cb n f y x
    have b := mul_nonneg hσ (ip_sq hu (tcb t y) (-1) ▸ ip_nn _)
    --> b : 0 ≤ σ * (ip u u + 2 * -1 * ip (cb n f y) u + (-1) ^ 2 * ip (cb n f y) (cb n f y))
    rw [ip_quad t, ip_cb t hu] at b
    --> b : 0 ≤ σ * (ip u u + 2 * -1 * ∑ i ∈ range n, y i * ip (f i) u + (-1) ^ 2 * quad n (fun i j => ip (f i) (f j)) y)
    rw [quad_add, quad_mul]; simp only [mul_add, sum_add_distrib, mul_left_comm _ σ, ← mul_sum]
    --> ⊢ 2 * ∑ x ∈ range n, y x * TT (f x) u + σ * (2 * ∑ i ∈ range n, y i * ip (f i) u) - (quad n (fun i j => TT (f i) (f j)) y + σ * quad n (fun i j => ip (f i) (f j)) y) ≤ TT u u + σ * ip u u
    rw [TT_sq hu (tcb t y), TT_quad t, TT_cb t hu] at a; /-> a : 0 ≤ TT u u + 2 * -1 * ∑ i ∈ range n, y i * TT (f i) u + (-1) ^ 2 * quad n (fun i j => TT (f i) (f j)) y -/ linarith
  --> c : ℕ → ℝ
  --> hc : ∀ j < n, lin n (fun i j => TT (f i) (f j) + σ * ip (f i) (f j)) c j = TT (f j) u + σ * ip (f j) u
  have tw := hu.add ((tcb t c).const_mul (-1))
  --> tw : Trial fun x => u x + -1 * cb n f c x
  refine ⟨c, _, tw, by ext; ring, fun d => ?_⟩
  --> d : ℕ → ℝ
  --> ⊢ (TT (cb n f d) fun x => u x + -1 * cb n f c x) = -σ * ip (cb n f d) fun x => u x + -1 * cb n f c x
  rw [TT_cb t tw, ip_cb t tw, mul_sum]; refine sc fun i hi => ?_
  --> i : ℕ;  hi : i < n
  --> ⊢ (d i * TT (f i) fun x => u x + -1 * cb n f c x) = -σ * (d i * ip (f i) fun x => u x + -1 * cb n f c x)
  rw [TT_comm, TT_add hu (tcb t c) (t i hi), TT_cb t (t i hi), TT_comm, ip_comm, ip_add hu (tcb t c) (t i hi), ip_cb t (t i hi), ip_comm]
  --> ⊢ d i * (TT (f i) u + -1 * ∑ i_1 ∈ range n, c i_1 * TT (f i_1) (f i)) = -σ * (d i * (ip (f i) u + -1 * ∑ i_1 ∈ range n, c i_1 * ip (f i_1) (f i)))
  have := hc i hi
  --> this : lin n (fun i j => TT (f i) (f j) + σ * ip (f i) (f j)) c i = TT (f i) u + σ * ip (f i) u
  simp only [lin, mul_add, sum_add_distrib, mul_left_comm _ σ, ← mul_sum] at this
  --> this : ∑ x ∈ range n, c x * TT (f x) (f i) + σ * ∑ i_1 ∈ range n, c i_1 * ip (f i_1) (f i) = TT (f i) u + σ * ip (f i) u
  linear_combination -d i * this
theorem qcut (nm : n ≤ m) {G : ℕ → ℕ → ℝ} (s : ∀ i j, G i j = G j i) (σ : ℝ) (y d : ℕ → ℝ) :
    quad m G (fun i => y i - σ * if i < n then d i else 0) = quad m G y - 2 * σ * ∑ i ∈ range m, y i * ∑ j ∈ range n, d j * G i j + σ^2 * quad n G d := by
  have e (g : ℕ → ℝ) : ∑ i ∈ range m, (y i - σ * if i < n then d i else 0) * g i = ∑ i ∈ range m, y i * g i - σ * ∑ i ∈ range n, d i * g i := by
    simp only [sub_mul, sum_sub_distrib, mul_assoc, ← mul_sum, ite_mul, zero_mul, cut nm]
  have q k (x : ℕ → ℝ) : quad k G x = ∑ i ∈ range k, x i * ∑ j ∈ range k, x j * G i j := by simp only [quad, mul_sum]; /-> ⊢ ∑ i ∈ range k, ∑ j ∈ range k, x i * G i j * x j = ∑ x_1 ∈ range k, ∑ i ∈ range k, x x_1 * (x i * G x_1 i) -/ sring
  have c : ∑ i ∈ range n, d i * ∑ j ∈ range m, y j * G i j = ∑ i ∈ range m, y i * ∑ j ∈ range n, d j * G i j := by
    simp only [mul_sum]; rw [sum_comm]; /-> ⊢ ∑ y_1 ∈ range m, ∑ x ∈ range n, d x * (y y_1 * G x y_1) = ∑ x ∈ range m, ∑ i ∈ range n, y x * (d i * G x i) -/ exact sc fun _ _ => sc fun _ _ => by rw [s]; /-> x✝² : x✝³ < m;  x✝ : x✝¹ < n  ⊢ d x✝¹ * (y x✝³ * G x✝³ x✝¹) = y x✝³ * (d x✝¹ * G x✝³ x✝¹) -/ ring
  simp only [q, e]; simp only [mul_sub, sum_sub_distrib, mul_left_comm _ σ, ← mul_sum, c]; /-> ⊢ ∑ x ∈ range m, y x * ∑ i ∈ range m, y i * G x i - σ * ∑ i ∈ range m, y i * ∑ i_1 ∈ range n, d i_1 * G i i_1 - (σ * … - σ * (σ * ∑ i ∈ range n, d i * ∑ i_1 ∈ range n, d i_1 * G i i_1)) = ∑ i ∈ range m, y i * ∑ j ∈ range m, y j * G i j - 2 * σ * ∑ i ∈ range m, y i * ∑ j ∈ range n, d j * G i j + σ ^ 2 * ∑ i ∈ range n, d i * ∑ j ∈ range n, d j * G i j -/ ring
theorem perp {F S L q T Gt : ℕ → ℕ → ℝ} {ep : ℕ → ℝ} {σ : ℝ} (nm : n ≤ m) (p : ∀ i < m, 0 < F i 0) (hw : Trial w)
    (o : ∀ d, TT (cb n (fun i => gs (F i)) d) w = -σ * ip (cb n (fun i => gs (F i)) d) w)
    (hS : ∀ i < m, ∀ j < m, S i j = ip (gs (F i)) (gs (F j)) + σ * (REP (F i) (F j) / (2*π))) (hT : ∀ i < n, ∀ j < n, T i j = TT (gs (F i)) (gs (F j)) + 2*σ * ip (gs (F i)) (gs (F j)) + σ^2 * (REP (F i) (F j) / (2*π)))
    (hq : ∀ i a, q i a = ∑ j ∈ range n, L a j * S i j)
    (hL : psd n fun a b => (if a = b then 1 else 0) - ∑ j ∈ range n, lin n T (L a) j * L b j)
    (hG : ∀ i < m, ∀ j < m, Gt i j = REP (F i) (F j) / (2*π) + (if i = j then ep i else 0) - ∑ a ∈ range n, q i a * q j a) (he : ∀ i, 0 ≤ ep i) :
    ∃ y, (∀ j < m, ip (gs (F j)) w = lin m Gt y j) ∧ quad m Gt y ≤ TT w w := by
  have t i (hi : i < n) := tg (p i (by omega))
  --> t : ∀ i < n, Trial (gs (F i))
  have k (y : ℕ → ℝ) : 2 * ∑ i ∈ range m, y i * ip (gs (F i)) w - quad m Gt y ≤ TT w w := by
    let d := lin n L (lin m q y)
    have a := dual_cb p (hw.add ((tcb t d).const_mul 1)) fun i => y i - σ * if i < n then d i else 0
    --> a : ((2 * ∑ i ∈ range m, (y i - σ * if i < n then d i else 0) * ip (gs (F i)) fun x => w x + 1 * cb n (fun i => gs (F i)) d x) - quad m (fun i j => REP (F i) (F j) / (2 * π)) fun i => y i - σ * if i < n then d i else 0) ≤ TT (fun x => w x + 1 * cb n (fun i => gs (F i)) d x) fun x => w x + 1 * cb n (fun i => gs (F i)) d x
    rw [TT_sq hw (tcb t d), o, qcut nm fun i j => by rw [REP_comm]] at a
    --> a : … - (quad m … y - 2 * σ * ∑ i ∈ range m, y i * ∑ j ∈ range n, d j * (REP (F i) (F j) / (2 * π)) + σ ^ 2 * quad n (fun i j => REP (F i) (F j) / (2 * π)) d) ≤ TT w w + 2 * 1 * (-σ * ip (cb n (fun i => gs (F i)) d) w) + 1 ^ 2 * TT (cb n (fun i => gs (F i)) d) (cb n (fun i => gs (F i)) d)
    simp only [sub_mul, sum_sub_distrib, mul_assoc σ, ← mul_sum, ite_mul, zero_mul, cut nm] at a
    --> a : 2 * ((∑ x ∈ range m, y x * ip (gs (F x)) …) - σ * ∑ i ∈ range n, d i * ip (gs (F i)) fun x => w x + 1 * cb n (fun i => gs (F i)) d x) - … ≤ …
    rw [← ip_cb t (hw.add ((tcb t d).const_mul 1)), ip_comm (cb _ _ _) (fun x => w x + _), ip_add hw (tcb t d) (tcb t d), ip_comm w] at a
    --> a : 2 * (… - σ * (ip (cb n (fun i => gs (F i)) d) w + 1 * ip (cb n (fun i => gs (F i)) d) (cb n (fun i => gs (F i)) d))) - … ≤ …
    have eT := quad_congr hT d
    --> eT : quad n T d = quad n (fun i j => TT (gs (F i)) (gs (F j)) + 2 * σ * ip (gs (F i)) (gs (F j)) + σ ^ 2 * (REP (F i) (F j) / (2 * π))) d
    rw [quad_add, quad_add, quad_mul, quad_mul, ← TT_quad t, ← ip_quad t] at eT
    --> eT : quad n T d = TT (cb n (fun i => gs (F i)) d) (cb n (fun i => gs (F i)) d) + 2 * σ * ip (cb n (fun i => gs (F i)) d) (cb n (fun i => gs (F i)) d) + σ ^ 2 * quad n (fun i j => REP (F i) (F j) / (2 * π)) d
    have b : quad n T d ≤ ∑ a ∈ range n, lin m q y a * lin m q y a := by
      have := quad_nonneg hL (lin m q y)
      --> this : 0 ≤ quad n (fun a b => (if a = b then 1 else 0) - ∑ j ∈ range n, lin n T (L a) j * L b j) (lin m q y)
      rw [quad_sub, quad_diagonal, quad_gram] at this
      --> this : 0 ≤ ∑ i ∈ range n, 1 * lin m q y i ^ 2 - ∑ j ∈ range n, lin n (fun a => lin n T (L a)) (lin m q y) j * lin n L (lin m q y) j
      have e j : lin n T d j = lin n (fun a j => lin n T (L a) j) (lin m q y) j := lin_dot ..
      simp only [quad_lin, e]; simp only [one_mul, sq] at this; /-> this : 0 ≤ ∑ x ∈ range n, lin m q y x * lin m q y x - …  ⊢ ∑ x ∈ range n, lin n (fun a j => lin n T (L a) j) (lin m q y) x * d x ≤ … -/ linarith
    have c : ∑ i ∈ range m, y i * ip (gs (F i)) (fun x => w x + 1 * cb n (fun i => gs (F i)) d x) + σ * ∑ i ∈ range m, y i * ∑ j ∈ range n, d j * (REP (F i) (F j) / (2*π)) = ∑ i ∈ range m, y i * ip (gs (F i)) w + ∑ a ∈ range n, lin m q y a * lin m q y a := by
      rw [lin_dot m n q, mul_sum, ← sum_add_distrib, ← sum_add_distrib]; refine sc fun i hi => ?_
      --> i : ℕ;  hi : i < m
      --> ⊢ (y i * …) + σ * (y i * …) = y i * ip (gs (F i)) w + y i * ∑ j ∈ range n, q i j * lin m q y j
      have e : ∑ a ∈ range n, q i a * lin m q y a = ∑ j ∈ range n, d j * ip (gs (F j)) (gs (F i)) + σ * ∑ j ∈ range n, d j * (REP (F i) (F j) / (2*π)) := by
        rw [mul_sum, ← sum_add_distrib]; simp only [mul_comm (q i _)]; simp only [hq i]; rw [← lin_dot]
        --> ⊢ ∑ j ∈ range n, lin n L (lin m q y) j * S i j = ∑ x ∈ range n, (d x * ip (gs (F x)) (gs (F i)) + σ * (d x * (REP (F i) (F x) / (2 * π))))
        exact sc fun j hj => by rw [hS i hi j (by omega), ip_comm]; simp only [d]; /-> j : ℕ;  hj : j < n  ⊢ lin n L (lin m q y) j * (ip (gs (F j)) (gs (F i)) + σ * (REP (F i) (F j) / (2 * π))) = lin n L (lin m q y) j * ip (gs (F j)) (gs (F i)) + σ * (lin n L (lin m q y) j * (REP (F i) (F j) / (2 * π))) -/ ring
      rw [ip_comm, ip_add hw (tcb t d) (tg (p i hi)), ip_comm w, ip_cb t (tg (p i hi)), e]; /-> ⊢ y i * (ip (gs (F i)) w + 1 * ∑ i_1 ∈ range n, d i_1 * ip (gs (F i_1)) (gs (F i))) + … = y i * ip (gs (F i)) w + y i * (∑ j ∈ range n, d j * ip (gs (F j)) (gs (F i)) + σ * ∑ j ∈ range n, d j * (REP (F i) (F j) / (2 * π))) -/ ring
    rw [quad_congr hG, quad_sub, quad_add, quad_gram, quad_diagonal]
    --> ⊢ … - (quad m (fun i j => REP (F i) (F j) / (2 * π)) y + ∑ i ∈ range m, ep i * y i ^ 2 - ∑ j ∈ range n, lin m q y j * lin m q y j) ≤ TT w w
    have : 0 ≤ ∑ i ∈ range m, ep i * y i^2 := sum_nonneg fun i _ => mul_nonneg (he i) (sq_nonneg _)
    linarith
  obtain ⟨y, hy⟩ := solve k
  --> y : ℕ → ℝ;  hy : ∀ j < m, lin m Gt y j = ip (gs (F j)) w
  have : quad m Gt y = ∑ i ∈ range m, y i * ip (gs (F i)) w := by rw [quad_lin]; /-> ⊢ ∑ j ∈ range m, lin m Gt y j * y j = ∑ i ∈ range m, y i * ip (gs (F i)) w -/ exact sc fun i hi => by rw [hy i hi, mul_comm]
  exact ⟨y, fun j hj => (hy j hj).symm, by linarith [k y]⟩
theorem mul_cb (v : Fn) (c) : (fun y => v y * cb n f c y) = cb n (fun i y => v y * f i y) c := by
  ext; simp only [cb, mul_sum]; /-> x✝ : Space  ⊢ ∑ i ∈ range n, v x✝ * (c i * f i x✝) = ∑ x ∈ range n, c x * (v x✝ * f x x✝) -/ sring
theorem locl {S V C V2 : ℕ → ℕ → ℝ} {δ : ℝ} (hδ : 0 < δ) (nm : n ≤ m) (t : ∀ i < m, Trial (f i)) (hv : Trial v) (hw : Trial w) (c)
    (hS : ∀ i < m, ∀ j < m, S i j = ip (f i) (f j)) (hV : ∀ a < n, ∀ j < m, V a j = ip (fun y => v y * f a y) (f j))
    (h2 : ip (fun y => v y * cb n f c y) (fun y => v y * cb n f c y) ≤ quad n V2 c) :
    quad n V c + 2 * ∑ j ∈ range m, lin n C c j * ip (f j) w - δ * ip w w + ip (fun y => v y * w y) w
      - δ⁻¹ * (quad n V2 c + ∑ j ∈ range m, lin n C c j * lin n (fun b j => (∑ i ∈ range m, C b i * S j i) - 2 * V b j) c j)
      ≤ ip (fun y => v y * (w y + 1 * cb n f c y)) (fun y => w y + 1 * cb n f c y) := by
  have tn i (hi : i < n) := t i (by omega)
  --> tn : ∀ i < n, Trial (f i)
  have tb := tcb tn c
  --> tb : Trial (cb n f c)
  have tv := tmul hv tb
  --> tv : Trial fun y => v y * cb n f c y
  have tc := tcb t (lin n C c)
  --> tc : Trial (cb m f (lin n C c))
  have e j (hj : j < m) : ip (fun y => v y * cb n f c y) (f j) = lin n V c j := by
    rw [mul_cb, ip_cb (fun i hi => tmul hv (tn i hi)) (t j hj)]; /-> ⊢ ∑ i ∈ range n, c i * ip (fun y => v y * f i y) (f j) = lin n V c j -/ exact sc fun i hi => by rw [hV i hi j hj]
  have e1 : ip (fun y => v y * cb n f c y) (cb n f c) = quad n V c := by
    rw [ip_cb' tn tv, quad_lin]; /-> ⊢ ∑ i ∈ range n, c i * ip (fun y => v y * cb n f c y) (f i) = ∑ j ∈ range n, lin n V c j * c j -/ exact sc fun j hj => by rw [e j (by omega), mul_comm]
  have e2 : ∑ j ∈ range m, lin n C c j * lin n (fun b j => (∑ i ∈ range m, C b i * S j i) - 2 * V b j) c j =
      ip (cb m f (lin n C c)) (cb m f (lin n C c)) - 2 * ip (cb m f (lin n C c)) (fun y => v y * cb n f c y) := by
    rw [ip_cb t tc, ip_cb t tv, mul_sum, ← sum_sub_distrib]; refine sc fun j hj => ?_
    --> j : ℕ;  hj : j < m
    --> ⊢ … = lin n C c j * ip (f j) (cb m f (lin n C c)) - 2 * (lin n C c j * ip (f j) fun y => v y * cb n f c y)
    rw [ip_cb' t (t j hj), lin_dot, ip_comm _ (fun y => _), e j hj, mul_left_comm, ← mul_sub]; congr 1
    --> ⊢ … = ∑ i ∈ range n, c i * ∑ j_1 ∈ range m, C i j_1 * ip (f j) (f j_1) - 2 * lin n V c j
    simp only [lin]; rw [mul_sum, ← sum_sub_distrib]; refine sc fun b _ => ?_
    --> b : ℕ;  x✝ : b < n
    --> ⊢ c b * (∑ i ∈ range m, C b i * S j i - 2 * V b j) = c b * ∑ j_1 ∈ range m, C b j_1 * ip (f j) (f j_1) - 2 * (c b * V b j)
    rw [sc (g := fun i => C b i * ip (f j) (f i)) fun i hi => by rw [hS j hj i hi]]; /-> ⊢ c b * (∑ i ∈ range m, C b i * ip (f j) (f i) - 2 * V b j) = … -/ ring
  have e3 : ip (fun y => v y * (w y + 1 * cb n f c y)) (fun y => w y + 1 * cb n f c y) = ip (fun y => v y * w y) w + 2 * ip (fun y => v y * cb n f c y) w + ip (fun y => v y * cb n f c y) (cb n f c) := by
    generalize cb n f c = b at tb
    --> b : Space → ℝ;  tb : Trial b
    --> ⊢ (ip (fun y => v y * (w y + 1 * b y)) fun y => w y + 1 * b y) = ip (fun y => v y * w y) w + 2 * ip (fun y => v y * b y) w + ip (fun y => v y * b y) b
    simp only [ip]; rw [← integral_const_mul, ← integral_add (by fun_prop) (by fun_prop), ← integral_add (by fun_prop) (by fun_prop)]; congr 1; ext; /-> x✝ : Space  ⊢ v x✝ * (w x✝ + 1 * b x✝) * (w x✝ + 1 * b x✝) = v x✝ * w x✝ * w x✝ + 2 * (v x✝ * b x✝ * w x✝) + v x✝ * b x✝ * b x✝ -/ ring
  have k := ip_sq (tv.add (tc.const_mul (-1))) hw δ ▸ ip_nn _
  --> k : 0 ≤ ((ip (fun x => v x * cb n f c x + -1 * cb m f (lin n C c) x) fun x => v x * cb n f c x + -1 * cb m f (lin n C c) x) + 2 * δ * ip w fun x => v x * cb n f c x + -1 * cb m f (lin n C c) x) + δ ^ 2 * ip w w
  rw [ip_sq tv tc, ip_comm w, ip_add tv tc hw] at k
  --> k : 0 ≤ ((ip (fun y => v y * cb n f c y) fun y => v y * cb n f c y) + 2 * -1 * ip (cb m f (lin n C c)) fun y => v y * cb n f c y) + (-1) ^ 2 * ip (cb m f (lin n C c)) (cb m f (lin n C c)) + 2 * δ * (ip (fun y => v y * cb n f c y) w + -1 * ip (cb m f (lin n C c)) w) + δ ^ 2 * ip w w
  rw [e3, e2, e1, ← ip_cb t hw]
  --> ⊢ quad n V c + 2 * ip (cb m f (lin n C c)) w - δ * ip w w + ip (fun y => v y * w y) w - δ⁻¹ * (quad n V2 c + (ip (cb m f (lin n C c)) (cb m f (lin n C c)) - 2 * ip (cb m f (lin n C c)) fun y => v y * cb n f c y)) ≤ ip (fun y => v y * w y) w + 2 * ip (fun y => v y * cb n f c y) w + quad n V c
  refine le_of_mul_le_mul_left ?_ hδ
  --> ⊢ δ * (… - …) ≤ δ * (… + quad n V c)
  rw [mul_sub, mul_inv_cancel_left₀ hδ.ne']; /-> ⊢ δ * (… + ip (fun y => v y * w y) w) - … ≤ … -/ linarith
theorem blocks {Y X H A B N : ℕ → ℕ → ℝ} {Wm : ℕ → ℕ → ℝ} (hW : ∀ a j, Wm a j = if a < m then A a j else B (a-m) j)
    (h : psd (m+n) fun a b => (if a < m then (if b < m then Y a b else X a (b-m)) else (if b < m then 0 else H (a-m) (b-m))) +
      ∑ j ∈ range n, (∑ i ∈ range m, Wm a i * N j i) * Wm b j) (y c : ℕ → ℝ) :
    0 ≤ quad m Y y + ∑ b ∈ range n, lin m X y b * c b + quad n H c +
      ∑ j ∈ range n, ∑ i ∈ range m, N j i * ((lin m A y j + lin n B c j) * (lin m A y i + lin n B c i)) := by
  let x := fun a => if a < m then y a else c (a-m)
  have e j : lin (m+n) Wm x j = lin m A y j + lin n B c j := by
    rw [lin, sum_range_add]; /-> ⊢ ∑ x_1 ∈ range m, x x_1 * Wm x_1 j + ∑ x_1 ∈ range n, x (m + x_1) * Wm (m + x_1) j = lin m A y j + lin n B c j -/ congr 1 <;> exact sc fun i hi => by simp [x, hW, hi]
  refine (quad_nonneg h x).trans_eq ?_
  --> ⊢ quad (m + n) (fun a b => (if a < m then if b < m then Y a b else X a (b - m) else if b < m then 0 else H (a - m) (b - m)) + ∑ j ∈ range n, (∑ i ∈ range m, Wm a i * N j i) * Wm b j) x = …
  rw [quad_add, quad_gram]; congr 1
  --> ⊢ quad (m + n) (fun a b => if a < m then … else …) x = …
  · rw [lin_dot]; simp only [quad, sum_range_add, ← sum_add_distrib]; congr 1
    · refine sc fun i hi => ?_
      --> i : ℕ;  hi : i < m
      --> ⊢ ∑ x_1 ∈ range m, (x i * if i < m then if x_1 < m then Y i x_1 else X i (x_1 - m) else if x_1 < m then 0 else H (i - m) (x_1 - m)) * x x_1 + ∑ x_1 ∈ range n, (x i * if i < m then if m + x_1 < m then Y i (m + x_1) else X i (m + x_1 - m) else if m + x_1 < m then 0 else H (i - m) (m + x_1 - m)) * x (m + x_1) = ∑ j ∈ range m, y i * Y i j * y j + y i * ∑ j ∈ range n, X i j * c j
      rw [mul_sum]; /-> ⊢ … = ∑ j ∈ range m, y i * Y i j * y j + ∑ i_1 ∈ range n, y i * (X i i_1 * c i_1) -/ congr 1 <;> exact sc fun j hj => by simp [x, hi, hj, mul_assoc]
    · refine sc fun i hi => ?_
      --> i : ℕ;  hi : i < n
      --> ⊢ ∑ x_1 ∈ range m, (x (m + i) * if m + i < m then if x_1 < m then Y (m + i) x_1 else X (m + i) (x_1 - m) else if x_1 < m then 0 else H (m + i - m) (x_1 - m)) * x x_1 + ∑ x_1 ∈ range n, (x (m + i) * if m + i < m then if m + x_1 < m then Y (m + i) (m + x_1) else X (m + i) (m + x_1 - m) else if m + x_1 < m then 0 else H (m + i - m) (m + x_1 - m)) * x (m + x_1) = ∑ j ∈ range n, c i * H i j * c j
      rw [sum_eq_zero fun j hj => by simp [mem_range.1 hj]]; /-> ⊢ 0 + … = ∑ j ∈ range n, c i * H i j * c j -/ simp [x]
  --> ⊢ ∑ j ∈ range n, lin (m + n) (fun a j => ∑ i ∈ range m, Wm a i * N j i) x j * lin (m + n) Wm x j = …
  · refine sc fun j _ => ?_
    --> j : ℕ;  x✝ : j < n
    --> ⊢ lin (m + n) (fun a j => ∑ i ∈ range m, Wm a i * N j i) x j * lin (m + n) Wm x j = ∑ i ∈ range m, N j i * ((lin m A y j + lin n B c j) * (lin m A y i + lin n B c i))
    rw [lin, ← lin_dot, sum_mul]; simp only [e]; /-> ⊢ ∑ x ∈ range m, (lin m A y x + lin n B c x) * N j x * (lin m A y j + lin n B c j) = … -/ sring
theorem v2_le {K : ℕ} {g : ℕ → ℕ → ℝ} {vc : ℕ → ℝ} (mk : ℕ → ℕ → ℕ) (p : ∀ k < K, 0 < g k 0) (t : ∀ i < n, Trial (f i)) (c) :
    ip (fun y => cb K (fun k => gs (g k)) vc y * cb n f c y) (fun y => cb K (fun k => gs (g k)) vc y * cb n f c y) ≤
    quad n (fun i j => ∑ k ∈ range K, ∑ l ∈ range (k+1), if mk k l = 0 then max 0 (two k l * vc k * vc l * KK (g k) (g l)) * ip (f i) (f j)
      else two k l * vc k * vc l * KK (g k) (g l) * ip (gs (PR (g k) (g l))) fun y => f i y * f j y) c := by
  have tb := tcb t c
  --> tb : Trial (cb n f c)
  have tk k (hk : k < K) := tmul (tg (p k hk)) tb
  --> tk : ∀ k < K, Trial fun y => gs (g k) y * cb n f c y
  simp only [quad_sum, mul_comm _ (cb n f c _)]
  --> ⊢ (ip (fun y => cb n f c y * cb K (fun k => gs (g k)) vc y) fun y => cb n f c y * cb K (fun k => gs (g k)) vc y) ≤ ∑ x ∈ range K, ∑ a ∈ range (x + 1), quad n (fun i j => if mk x a = 0 then max 0 (two x a * vc x * vc a * KK (g x) (g a)) * ip (f i) (f j) else two x a * vc x * vc a * KK (g x) (g a) * ip (gs (PR (g x) (g a))) fun y => f i y * f j y) c
  rw [mul_cb, ip_quad (fun k hk => tmul tb (tg (p k hk))), quad, tri _ _ (fun i j => by rw [ip_comm]; /-> i j : ℕ  ⊢ (vc i * ip (fun y => cb n f c y * gs (g j) y) fun y => cb n f c y * gs (g i) y) * vc j = (vc j * ip (fun y => cb n f c y * gs (g j) y) fun y => cb n f c y * gs (g i) y) * vc i -/ ring)]
  --> ⊢ ∑ i ∈ range K, ∑ j ∈ range (i + 1), two i j * ((vc i * ip (fun y => cb n f c y * gs (g i) y) fun y => cb n f c y * gs (g j) y) * vc j) ≤ …
  refine sl fun k hk => sl fun l hl => ?_
  --> k : ℕ;  hk : k < K;  l : ℕ;  hl : l < k + 1
  --> ⊢ two k l * ((vc k * ip (fun y => cb n f c y * gs (g k) y) fun y => cb n f c y * gs (g l) y) * vc l) ≤ quad n (fun i j => if mk k l = 0 then max 0 (two k l * vc k * vc l * KK (g k) (g l)) * ip (f i) (f j) else two k l * vc k * vc l * KK (g k) (g l) * ip (gs (PR (g k) (g l))) fun y => f i y * f j y) c
  have pl := p l (by omega)
  --> pl : 0 < g l 0
  have tp := tg (PRp (p k hk) pl)
  --> tp : Trial (gs (PR (g k) (g l)))
  have e : ip (fun y => cb n f c y * gs (g k) y) (fun y => cb n f c y * gs (g l) y) = KK (g k) (g l) * ip (fun y => gs (PR (g k) (g l)) y * cb n f c y) (cb n f c) := by
    rw [← ip_smul]; unfold ip; congr 1; ext y; /-> y : Space  ⊢ (fun y => cb n f c y * gs (g k) y) y * (fun y => cb n f c y * gs (g l) y) y = (fun y => KK (g k) (g l) * (gs (PR (g k) (g l)) y * cb n f c y)) y * cb n f c y -/ linear_combination cb n f c y^2 * gs_mul (p k hk) pl y
  rw [e]; split_ifs
  --> h✝ : mk k l = 0
  --> ⊢ two k l * (vc k * (KK (g k) (g l) * ip (fun y => gs (PR (g k) (g l)) y * cb n f c y) (cb n f c)) * vc l) ≤ quad n (fun i j => …) c
  · rw [quad_mul, ← ip_quad t]
    --> ⊢ … ≤ … * ip (cb n f c) (cb n f c)
    generalize cb n f c = b at tb
    --> b : Space → ℝ;  tb : Trial b
    --> ⊢ two k l * (vc k * (KK (g k) (g l) * ip (fun y => gs (PR (g k) (g l)) y * b y) b) * vc l) ≤ … * ip b b
    have a : 0 ≤ ip (fun y => gs (PR (g k) (g l)) y * b y) b := integral_nonneg fun y => by
      --> y : Space  ⊢ 0 y ≤ (fun y => gs (PR (g k) (g l)) y * b y) y * b y
      simp only [mul_assoc]; /-> ⊢ 0 y ≤ gs (PR (g k) (g l)) y * (b y * b y) -/ exact mul_nonneg (gs_pos ..).le (mul_self_nonneg _)
    have d : ip (fun y => gs (PR (g k) (g l)) y * b y) b ≤ ip b b := integral_mono (by fun_prop) (by fun_prop) fun y => by
      --> y : Space  ⊢ (fun y => gs (PR (g k) (g l)) y * b y) y * b y ≤ b y * b y
      simp only [mul_assoc]; /-> ⊢ gs (PR (g k) (g l)) y * (b y * b y) ≤ b y * b y -/ exact mul_le_of_le_one_left (mul_self_nonneg _) (exp_le_one_iff.2 (mul_nonpos_of_nonpos_of_nonneg (by linarith [PRp (p k hk) pl]) (sq_nonneg _)))
    linarith [mul_le_mul (le_max_right 0 (two k l * vc k * vc l * KK (g k) (g l))) d a (le_max_left ..)]
  --> h✝ : ¬mk k l = 0
  --> ⊢ two k l * (vc k * (KK (g k) (g l) * ip (fun y => gs (PR (g k) (g l)) y * cb n f c y) (cb n f c)) * vc l) ≤ quad n (fun i j => …) c
  · rw [mul_cb, ip_cb (fun i hi => tmul tp (t i hi)) tb]
    --> ⊢ two k l * (vc k * (KK (g k) (g l) * ∑ i ∈ range n, c i * ip (fun y => gs (PR (g k) (g l)) y * f i y) (cb n f c)) * vc l) ≤ …
    simp only [mul_sum, sum_mul]; refine sl fun i hi => le_of_eq ?_
    --> i : ℕ;  hi : i < n
    --> ⊢ two k l * (vc k * (KK (g k) (g l) * (c i * …)) * vc l) = ∑ j ∈ range n, c i * … i j * c j
    rw [ip_cb' t (tmul tp (t i hi))]; simp only [mul_sum, sum_mul, ip, mul_assoc]; /-> ⊢ ∑ i_1 ∈ range n, two k l * (vc k * (KK (g k) (g l) * (c i * (c i_1 * ((∫ (y : Space), gs (PR (g k) (g l)) y * (f i y * f i_1 y)) * vc l))))) = ∑ x ∈ range n, c i * (two k l * (vc k * (vc l * (KK (g k) (g l) * ((∫ (y : Space), gs (PR (g k) (g l)) y * (f i y * f x y)) * c x))))) -/ sring
end W
end
end

-- Module Many
section
open QM Finset Real Numerics
noncomputable section
namespace W
open QM.Fock
structure St (ψ : Config 18 → ℝ) : Prop where
  t : Test ψ
  p : Pauli 9 ψ
  n : ∫ x, ψ x^2 = 1
variable {ψ : Config 18 → ℝ} {f g h k : Fn}
def gam (ψ : Config 18 → ℝ) (f g : Fn) : ℝ := ∑ s ∈ range 2, inner ℝ (destroy s f (embed 9 ψ)) (destroy s g (embed 9 ψ))
theorem gam_comm (ψ f g) : gam ψ f g = gam ψ g f := sc fun _ _ => real_inner_comm ..
theorem gam_nn (ψ f) : 0 ≤ gam ψ f f := sum_nonneg fun _ _ => real_inner_self_nonneg
theorem gam_cb {n} {F : ℕ → Fn} (t : ∀ i < n, Trial (F i)) (c g) : gam ψ (cb n F c) g = ∑ i ∈ range n, c i * gam ψ (F i) g := by
  unfold gam cb
  --> ⊢ ∑ s ∈ range 2, inner ℝ ((destroy s fun y => ∑ i ∈ range n, c i * F i y) (embed 9 ψ)) ((destroy s g) (embed 9 ψ)) = ∑ i ∈ range n, c i * ∑ s ∈ range 2, inner ℝ ((destroy s (F i)) (embed 9 ψ)) ((destroy s g) (embed 9 ψ))
  simp only [destroy_sum _ _ (fun i hi => (t i (mem_range.1 hi)).rapid), sum_inner, real_inner_smul_left, mul_sum]; /-> ⊢ ∑ x ∈ range 2, ∑ x_1 ∈ range n, c x_1 * inner ℝ ((destroy x (F x_1)) (embed 9 ψ)) ((destroy x g) (embed 9 ψ)) = ∑ x ∈ range n, ∑ i ∈ range 2, c x * inner ℝ ((destroy i (F x)) (embed 9 ψ)) ((destroy i g) (embed 9 ψ)) -/ exact sum_comm
theorem gam_add (a : Trial f) (b : Trial g) (t : ℝ) (h) : gam ψ (fun y => f y + t * g y) h = gam ψ f h + t * gam ψ g h := by
  have := gam_cb (ψ := ψ) (n := 2) (F := fun i => if i = 0 then f else g) (fun i _ => by split_ifs <;> assumption) (fun i => if i = 0 then 1 else t) h
  --> this : gam ψ (cb 2 (fun i => if i = 0 then f else g) fun i => if i = 0 then 1 else t) h = ∑ i ∈ range 2, (if i = 0 then 1 else t) * gam ψ (if i = 0 then f else g) h
  unfold cb at this; /-> this : gam ψ (fun y => ∑ i ∈ range 2, (fun i => if i = 0 then 1 else t) i * (fun i => if i = 0 then f else g) i y) h = … -/ simpa [sum_range_succ] using this
theorem gam_rdm (S : St ψ) (a : Trial f) (b : Trial g) : gam ψ f g = ∑ i, rdm₁ ψ i f g := by
  rw [sum_by_spin 9]; /-> ⊢ gam ψ f g = ∑ s ∈ range 2, ∑ i with spin 9 i = s, rdm₁ ψ i f g -/ exact sc fun s _ => inner_destroy₁ s S.p S.t.rapid a.rapid b.rapid
theorem gam_le (S : St ψ) (a : Trial f) : gam ψ f f ≤ 2 * ip f f := by
  have := fun s => spinRdm₁_le s S.p S.t.rapid a.rapid
  --> this : ∀ (s : ℕ), spinRdm₁ 9 ψ s f f ≤ (∫ (y : Space), f y ^ 2) * ∫ (x : Config 18), ψ x ^ 2
  simp only [S.n] at this
  --> this : ∀ (s : ℕ), spinRdm₁ 9 ψ s f f ≤ (∫ (y : Space), f y ^ 2) * 1
  simp only [gam, inner_destroy₁ _ S.p S.t.rapid a.rapid a.rapid, sum_range_succ, range_zero, sum_empty, ip, ← sq]; /-> ⊢ 0 + spinRdm₁ 9 ψ 0 f f + spinRdm₁ 9 ψ 1 f f ≤ 2 * ∫ (y : Space), f y ^ 2 -/ linarith [this 0, this 1]
theorem gam_fit (S : St ψ) (a : Trial f) (b : Trial g) (c : Trial h) {e : ℝ} (he : 0 < e) :
    |gam ψ f h - gam ψ g h| ≤ e * gam ψ h h + (ip f f + (ip g g - 2 * ip g f)) / (2*e) := by
  have r := a.add (b.const_mul (-1))
  --> r : Trial fun x => f x + -1 * g x
  have l := gam_le S r
  --> l : (gam ψ (fun x => f x + -1 * g x) fun x => f x + -1 * g x) ≤ 2 * ip (fun x => f x + -1 * g x) fun x => f x + -1 * g x
  rw [ip_sq a b] at l
  --> l : (gam ψ (fun x => f x + -1 * g x) fun x => f x + -1 * g x) ≤ 2 * (ip f f + 2 * -1 * ip g f + (-1) ^ 2 * ip g g)
  have e1 := gam_add (ψ := ψ) a b (-1) h
  --> e1 : gam ψ (fun y => f y + -1 * g y) h = gam ψ f h + -1 * gam ψ g h
  generalize (fun y => f y + -1 * g y) = q at *
  --> q : Space → ℝ;  r : Trial q;  l : gam ψ q q ≤ 2 * (ip f f + 2 * -1 * ip g f + (-1) ^ 2 * ip g g)
  --> e1 : gam ψ q h = gam ψ f h + -1 * gam ψ g h
  have k (t : ℝ) := gam_nn ψ fun y => q y + t * h y
  --> k : ∀ (t : ℝ), 0 ≤ gam ψ (fun y => q y + t * h y) fun y => q y + t * h y
  simp only [gam_add r c] at k
  --> k : ∀ (t : ℝ), 0 ≤ (gam ψ q fun y => q y + t * h y) + t * gam ψ h fun y => q y + t * h y
  simp only [gam_comm ψ _ (fun y => q y + _), gam_add r c, gam_comm ψ h q, e1] at k
  --> k : ∀ (t : ℝ), 0 ≤ gam ψ q q + t * (gam ψ f h + -1 * gam ψ g h) + t * (gam ψ f h + -1 * gam ψ g h + t * gam ψ h h)
  rw [← sub_le_iff_le_add', le_div_iff₀ (by positivity)]
  --> ⊢ (|gam ψ f h - gam ψ g h| - e * gam ψ h h) * (2 * e) ≤ ip f f + (ip g g - 2 * ip g f)
  rcases abs_choice (gam ψ f h - gam ψ g h) with x | x <;> rw [x] <;> linarith [k (2*e), k (-2*e)]
theorem pauli_ex (p : Pauli 9 ψ) (s f g) : Pauli 9 (excite 9 s f g ψ) := …  -- left out, as it's proved elsewhere
/-- A wave function and a Fock vector that stand for each other. -/
structure Rp (φ : Config 18 → ℝ) (v : Fock) : Prop where
  r : Rapid φ
  e : ∀ χ, Rapid χ → inner ℝ v (embed 9 χ) = ∫ x, φ x * χ x
  c : ∀ w χ, Rapid χ → (∀ η, Rapid η → inner ℝ w (embed 9 η) = ∫ x, χ x * η x) → inner ℝ w v = ∫ x, χ x * φ x
theorem Rp.base (r : Rapid ψ) (p : Pauli 9 ψ) : Rp ψ (embed 9 ψ) := ⟨r, fun _ c => inner_embed p r c, fun _ _ _ h => h _ r⟩
theorem Rp.add {φ χ v w} (a : Rp φ v) (b : Rp χ w) (t : ℝ) : Rp (fun x => φ x + t * χ x) (v + t • w) := by
  have := a.r; have := b.r
  --> this✝ : Rapid φ;  this : Rapid χ
  refine ⟨by fun_prop, fun η r => ?_, fun z η r h => ?_⟩
  --> η : Config 18 → ℝ;  r : Rapid η
  --> ⊢ inner ℝ (v + t • w) (embed 9 η) = ∫ (x : Config 18), (φ x + t * χ x) * η x
  · rw [inner_add_left, real_inner_smul_left, a.e _ r, b.e _ r, ← integral_const_mul, ← integral_add (by fun_prop) (by fun_prop)]; congr 1; ext; /-> x✝ : Config 18  ⊢ φ x✝ * η x✝ + t * (χ x✝ * η x✝) = (φ x✝ + t * χ x✝) * η x✝ -/ ring
  --> z : Fock;  η : Config 18 → ℝ;  r : Rapid η
  --> h : ∀ (η_1 : Config 18 → ℝ), Rapid η_1 → inner ℝ z (embed 9 η_1) = ∫ (x : Config 18), η x * η_1 x
  --> ⊢ inner ℝ z (v + t • w) = ∫ (x : Config 18), η x * (φ x + t * χ x)
  · rw [inner_add_right, real_inner_smul_right, a.c _ _ r h, b.c _ _ r h, ← integral_const_mul, ← integral_add (by fun_prop) (by fun_prop)]; congr 1; ext; /-> x✝ : Config 18  ⊢ η x✝ * φ x✝ + t * (η x✝ * χ x✝) = η x✝ * (φ x✝ + t * χ x✝) -/ ring
def EE (f g : Fn) (v : Fock) : Fock := create 0 f (destroy 0 g v) + create 1 f (destroy 1 g v)
theorem rpE (S : St ψ) (a : Trial f) (b : Trial g) : ∃ φ, Rp φ (EE f g (embed 9 ψ)) := by
  have q (s) := Rp.base (FockSpace.rapid_excite (up := 9) s a.rapid b.rapid S.t.rapid) (pauli_ex S.p s f g)
  --> q : ∀ (s : ℕ), Rp (excite 9 s f g ψ) (embed 9 (excite 9 s f g ψ))
  simp only [← create_destroy_embed _ S.t.rapid a.rapid b.rapid] at q
  --> q : ∀ (s : ℕ), Rp (excite 9 s f g ψ) ((create s f) ((destroy s g) (embed 9 ψ)))
  have := (q 0).add (q 1) 1
  --> this : Rp (fun x => excite 9 0 f g ψ x + 1 * excite 9 1 f g ψ x) ((create 0 f) ((destroy 0 g) (embed 9 ψ)) + 1 • (create 1 f) ((destroy 1 g) (embed 9 ψ)))
  rw [one_smul] at this; /-> this : Rp (fun x => excite 9 0 f g ψ x + 1 * excite 9 1 f g ψ x) ((create 0 f) ((destroy 0 g) (embed 9 ψ)) + (create 1 f) ((destroy 1 g) (embed 9 ψ))) -/ exact ⟨_, this⟩
theorem EE0 (ψ f g) : inner ℝ (EE f g (embed 9 ψ)) (embed 9 ψ) = gam ψ g f := by
  simp [EE, inner_add_left, inner_create, gam, sum_range_succ]
theorem cc (a : Trial f) (b : Trial g) (s t v w) : inner ℝ (create s f v) (create t g w) =
    (if s = t then ip f g else 0) * inner ℝ v w - inner ℝ (destroy t g v) (destroy s f w) := by
  rw [inner_create, destroy_create _ _ _ a.rapid b.rapid, inner_sub_right, real_inner_smul_right, ← inner_destroy]; rfl
theorem EEc (ψ) (a : Trial f) (b : Trial g) (c : Trial h) (d : Trial k) :
    inner ℝ (EE f g (embed 9 ψ)) (EE h k (embed 9 ψ)) = inner ℝ (EE g f (embed 9 ψ)) (EE k h (embed 9 ψ)) + ip f h * gam ψ g k - ip g k * gam ψ f h := by
  have e (s t) (v : Fock) : inner ℝ (destroy t h (destroy s g v)) (destroy s f (destroy t k v)) = inner ℝ (destroy t k (destroy s f v)) (destroy s g (destroy t h v)) := by
    rw [destroy_destroy t s, destroy_destroy s t (f := f), inner_neg_neg, real_inner_comm]
  simp [EE, inner_add_left, inner_add_right, cc a c, cc b d, e, gam, sum_range_succ]; ring
theorem EEle (ψ) (a : Trial f) (g) : inner ℝ (EE f g (embed 9 ψ)) (EE f g (embed 9 ψ)) ≤ 2 * ip f f * gam ψ g g := by
  have q (s v) : inner ℝ (create s f v) (create s f v) ≤ ip f f * inner ℝ v v := by rw [cc a a, if_pos rfl]; /-> ⊢ ip f f * inner ℝ v v - inner ℝ ((destroy s f) v) ((destroy s f) v) ≤ ip f f * inner ℝ v v -/ exact sub_le_self _ real_inner_self_nonneg
  have := real_inner_self_nonneg (x := create 0 f (destroy 0 g (embed 9 ψ)) - create 1 f (destroy 1 g (embed 9 ψ)))
  --> this : 0 ≤ inner ℝ ((create 0 f) ((destroy 0 g) (embed 9 ψ)) - (create 1 f) ((destroy 1 g) (embed 9 ψ))) ((create 0 f) ((destroy 0 g) (embed 9 ψ)) - (create 1 f) ((destroy 1 g) (embed 9 ψ)))
  simp only [EE, gam, sum_range_succ, range_zero, sum_empty, inner_add_left, inner_add_right, inner_sub_left, inner_sub_right] at this ⊢
  --> this : 0 ≤ inner ℝ ((create 0 f) ((destroy 0 g) (embed 9 ψ))) ((create 0 f) ((destroy 0 g) (embed 9 ψ))) - inner ℝ ((create 1 f) ((destroy 1 g) (embed 9 ψ))) ((create 0 f) ((destroy 0 g) (embed 9 ψ))) - (inner ℝ ((create 0 f) ((destroy 0 g) (embed 9 ψ))) ((create 1 f) ((destroy 1 g) (embed 9 ψ))) - inner ℝ ((create 1 f) ((destroy 1 g) (embed 9 ψ))) ((create 1 f) ((destroy 1 g) (embed 9 ψ))))
  --> ⊢ (long)
  linarith [q 0 (destroy 0 g (embed 9 ψ)), q 1 (destroy 1 g (embed 9 ψ))]
theorem comm (S : St ψ) (a : Trial f) (b : Trial h) (c : Trial g) {φ} (r : Rp φ (EE f h (embed 9 ψ) - EE h f (embed 9 ψ))) :
    ∫ x, φ x * ((∑ i, g (x i)) * ψ x) = gam ψ (fun y => g y * f y) h - gam ψ (fun y => g y * h y) f := by
  obtain ⟨C, hC⟩ := c.rapid.decay 0
  --> C : ℝ;  hC : ∀ (x : Space), (1 + ‖x‖) ^ 0 * |g x| ≤ C
  simp only [pow_zero, one_mul] at hC
  --> hC : ∀ (x : Space), |g x| ≤ C
  have := S.t; have := r.r
  --> this✝ : Test ψ;  this : Rapid φ
  have e (x : Config 18) := sum_by_spin 9 fun i => g (x i)
  --> e : ∀ (x : Config 18), ∑ i, g (x i) = ∑ s ∈ range 2, ∑ i with spin 9 i = s, g (x i)
  simp only [sum_range_succ, range_zero, sum_empty, zero_add] at e
  --> e : ∀ (x : Config 18), ∑ i, g (x i) = ∑ i with spin 9 i = 0, g (x i) + ∑ i with spin 9 i = 1, g (x i)
  simp only [e, add_mul, mul_add]
  --> ⊢ ∫ (x : Config 18), φ x * ((∑ i with spin 9 i = 0, g (x i)) * ψ x) + φ x * ((∑ i with spin 9 i = 1, g (x i)) * ψ x) = …
  rw [integral_add (by fun_prop) (by fun_prop), ← r.e _ (by fun_prop), ← r.e _ (by fun_prop)]
  --> ⊢ inner ℝ (EE f h (embed 9 ψ) - EE h f (embed 9 ψ)) (embed 9 fun a => (∑ i with spin 9 i = 0, g (a i)) * ψ a) + inner ℝ (EE f h (embed 9 ψ) - EE h f (embed 9 ψ)) (embed 9 fun a => (∑ i with spin 9 i = 1, g (a i)) * ψ a) = …
  have d {f : Fn} (a : Trial f) (s t v) := eq_sub_iff_add_eq.1 (number_destroy s t v a.rapid c.measurable hC)
  --> d : ∀ {f : Space → ℝ}, Trial f → ∀ (s t : ℕ) (v : Fock), ((number s g) ((destroy t f) v) + if t = s then (destroy t fun y => g y * f y) v else 0) = (destroy t f) ((number s g) v)
  have q (s t v) : inner ℝ (destroy t h v) (number s g (destroy t f v)) = inner ℝ (destroy t f v) (number s g (destroy t h v)) := by
    rw [← inner_number _ _ _ c.measurable hC, real_inner_comm]
  rw [gam_comm ψ _ h, gam_comm ψ _ f]
  --> ⊢ … = (gam ψ h fun y => g y * f y) - gam ψ f fun y => g y * h y
  simp only [← number_embed _ S.t.rapid c.measurable hC, EE, inner_sub_left, inner_add_left, inner_create, ← d a, ← d b, inner_add_right, q]
  simp [gam, sum_range_succ]; ring
theorem rpa (S : St ψ) {M : ℕ} {g χ h : ℕ → Fn} {gH : Fn} {Kf : Config 18 → ℝ} {G Z : ℕ → ℕ → ℝ} {GH : ℝ} {cr : ℕ → ℝ}
    (tg : ∀ m < M, Trial (g m)) (tx : ∀ m < M, Trial (χ m)) (th : ∀ m < M, Trial (h m)) (tH : Trial gH) (hK : Slow Kf)
    (bes : ∀ (x : Config 18) (t : ℝ) (ξ : ℕ → ℝ), ∑ m ∈ range M, (2 * (ξ m * ((∑ i, g m (x i)) * t)) - cr m * (ξ m * t) - ∑ l ∈ range M, G m l * (ξ m * ξ l))
      ≤ (Kf x - 2 * ∑ i, gH (x i) + GH) * t^2)
    (hZ : psd (M+M) fun a b => if a < M then (if b < M then Z a b - G a b else G a (b-M)) else
      (if b < M then G (a-M) b else (if a = b then 1 else 0) - Z (a-M) (b-M) - G (a-M) (b-M))) :
    ∑ m ∈ range M, (gam ψ (fun y => g m y * χ m y) (h m) - gam ψ (fun y => g m y * h m y) (χ m) - ip (h m) (h m) * gam ψ (χ m) (χ m)
      - (∑ l ∈ range M, Z m l * (ip (χ m) (χ l) * gam ψ (h m) (h l) - ip (h m) (h l) * gam ψ (χ m) (χ l))) / 2)
      ≤ (∫ x, (Kf x - 2 * ∑ i, gH (x i) + GH) * ψ x^2) / 2 := by
  let U m := EE (χ m) (h m) (embed 9 ψ)
  let D m := EE (h m) (χ m) (embed 9 ψ)
  have ex m : ∃ φ, Rapid φ ∧ (m < M → Rp φ (U m - D m)) := by
    by_cases hm : m < M
    --> hm : m < M
    · obtain ⟨_, a⟩ := rpE S (tx m hm) (th m hm)
      --> a : Rp w✝ (EE (χ m) (h m) (embed 9 ψ))
      obtain ⟨_, b⟩ := rpE S (th m hm) (tx m hm)
      --> a : Rp w✝¹ (EE (χ m) (h m) (embed 9 ψ));  b : Rp w✝ (EE (h m) (χ m) (embed 9 ψ))
      have := a.add b (-1)
      --> this : Rp (fun x => w✝¹ x + -1 * w✝ x) (EE (χ m) (h m) (embed 9 ψ) + -1 • EE (h m) (χ m) (embed 9 ψ))
      rw [neg_one_smul, ← sub_eq_add_neg] at this; /-> this : Rp (fun x => w✝¹ x + -1 * w✝ x) (EE (χ m) (h m) (embed 9 ψ) - EE (h m) (χ m) (embed 9 ψ)) -/ exact ⟨_, this.r, fun _ => this⟩
    --> hm : ¬m < M
    · exact ⟨ψ, S.t.rapid, fun h => (hm h).elim⟩
  choose φ rr r using ex
  --> φ : ℕ → Config 18 → ℝ;  rr : ∀ (m : ℕ), Rapid (φ m);  r : ∀ m < M, Rp (φ m) (U m - D m)
  have t := S.t
  --> t : Test ψ
  have I m (hm : m ∈ range M) : Integrable fun x => 2 * (φ m x * ((∑ i, g m (x i)) * ψ x)) - cr m * (φ m x * ψ x) - ∑ l ∈ range M, G m l * (φ m x * φ l x) := by
    have := tg m (mem_range.1 hm); /-> this : Trial (g m) -/ fun_prop
  have a := integral_mono (integrable_finsetSum _ I) (by fun_prop) fun x => bes x (ψ x) fun m => φ m x
  --> a : ∫ (x : Config 18), ∑ i ∈ range M, (2 * (φ i x * ((∑ i_1, g i (x i_1)) * ψ x)) - cr i * (φ i x * ψ x) - ∑ l ∈ range M, G i l * (φ i x * φ l x)) ≤ ∫ (x : Config 18), (Kf x - 2 * ∑ i, gH (x i) + GH) * ψ x ^ 2
  rw [integral_finsetSum _ I, sc (g := fun m => 2 * (gam ψ (fun y => g m y * χ m y) (h m) - gam ψ (fun y => g m y * h m y) (χ m)) - ∑ l ∈ range M, G m l * inner ℝ (U m - D m) (U l - D l)) fun m hm => by
    --> a : ∑ i ∈ range M, ∫ (a : Config 18), 2 * (φ i a * ((∑ i_1, g i (a i_1)) * ψ a)) - cr i * (φ i a * ψ a) - ∑ l ∈ range M, G i l * (φ i a * φ l a) ≤ …
    --> m : ℕ;  hm : m < M
    --> ⊢ ∫ (a : Config 18), 2 * (φ m a * ((∑ i, g m (a i)) * ψ a)) - cr m * (φ m a * ψ a) - ∑ l ∈ range M, G m l * (φ m a * φ l a) = 2 * (… - …) - ∑ l ∈ range M, G m l * inner ℝ (U m - D m) (U l - D l)
    have := tg m hm
    --> this : Trial (g m)
    rw [integral_sub (by fun_prop) (by fun_prop), integral_sub (by fun_prop) (by fun_prop), integral_finsetSum _ fun _ _ => by fun_prop]
    --> ⊢ ((∫ (a : Config 18), …) - ∫ (a : Config 18), cr m * (φ m a * ψ a)) - ∑ i ∈ range M, ∫ (a : Config 18), G m i * (φ m a * φ i a) = …
    simp only [integral_const_mul]
    --> ⊢ ((2 * ∫ (a : Config 18), φ m a * ((∑ i, g m (a i)) * ψ a)) - cr m * ∫ (a : Config 18), φ m a * ψ a) - ∑ x ∈ range M, G m x * ∫ (a : Config 18), φ m a * φ x a = …
    rw [comm S (tx m hm) (th m hm) this (r m hm), ← (r m hm).e _ t.rapid, inner_sub_left, EE0, EE0, gam_comm ψ (h m), sub_self, mul_zero, sub_zero]
    --> ⊢ … - ∑ x ∈ range M, G m x * ∫ (a : Config 18), φ m a * φ x a = 2 * (gam ψ (fun y => g m y * χ m y) (h m) - gam ψ (fun y => g m y * h m y) (χ m)) - …
    congr 1; exact sc fun l hl => by rw [(r l hl).c _ _ (rr m) (r m hm).e]] at a
  --> a : ∑ i ∈ range M, (2 * (gam ψ (fun y => g i y * χ i y) (h i) - gam ψ (fun y => g i y * h i y) (χ i)) - ∑ l ∈ range M, G i l * inner ℝ (U i - D i) (U l - D l)) ≤ …
  have b := sum_inner_nonneg hZ fun a => if a < M then U a else D (a-M)
  --> b : 0 ≤ ∑ i ∈ range (M + M), ∑ j ∈ range (M + M), (if i < M then if j < M then Z i j - G i j else G i (j - M) else if j < M then G (i - M) j else (if i = j then 1 else 0) - Z (i - M) (j - M) - G (i - M) (j - M)) * inner ℝ (if i < M then U i else D (i - M)) (if j < M then U j else D (j - M))
  simp only [sum_range_add, ← sum_add_distrib] at b
  rw [sc (g := fun m => ∑ l ∈ range M, ((if m = l then inner ℝ (D m) (D l) else 0) + Z m l * (ip (χ m) (χ l) * gam ψ (h m) (h l) - ip (h m) (h l) * gam ψ (χ m) (χ l)) - G m l * inner ℝ (U m - D m) (U l - D l))) fun m hm => sc fun l hl => by
    --> m : ℕ;  hm : m < M;  l : ℕ;  hl : l < M  ⊢ (long)
    have e : inner ℝ (U m) (U l) = inner ℝ (D m) (D l) + _ - _ := EEc ψ (tx m hm) (th m hm) (tx l hl) (th l hl)
    --> e : inner ℝ (U m) (U l) = inner ℝ (D m) (D l) + ip (χ m) (χ l) * gam ψ (h m) (h l) - ip (h m) (h l) * gam ψ (χ m) (χ l)
    --> ⊢ (long)
    simp [hm, hl, inner_sub_left, inner_sub_right, e]; split_ifs <;> ring] at b
  --> b : 0 ≤ ∑ i ∈ range M, ∑ l ∈ range M, ((if i = l then inner ℝ (D i) (D l) else 0) + Z i l * (ip (χ i) (χ l) * gam ψ (h i) (h l) - ip (h i) (h l) * gam ψ (χ i) (χ l)) - G i l * inner ℝ (U i - D i) (U l - D l))
  rw [le_div_iff₀ two_pos, sum_mul]; refine le_trans ?_ ((sub_le_self _ b).trans a)
  rw [← sum_sub_distrib]; refine sl fun m hm => ?_
  --> m : ℕ;  hm : m < M
  --> ⊢ … * 2 ≤ 2 * (gam ψ (fun y => g m y * χ m y) (h m) - gam ψ (fun y => g m y * h m y) (χ m)) - ∑ l ∈ range M, G m l * inner ℝ (U m - D m) (U l - D l) - ∑ l ∈ range M, ((if m = l then inner ℝ (D m) (D l) else 0) + Z m l * (ip (χ m) (χ l) * gam ψ (h m) (h l) - ip (h m) (h l) * gam ψ (χ m) (χ l)) - G m l * inner ℝ (U m - D m) (U l - D l))
  rw [sum_sub_distrib, sum_add_distrib, sum_ite_eq, if_pos (mem_range.2 hm)]
  --> ⊢ … ≤ … - (inner ℝ (D m) (D m) + ∑ x ∈ range M, Z m x * (ip (χ m) (χ x) * gam ψ (h m) (h x) - ip (h m) (h x) * gam ψ (χ m) (χ x)) - ∑ x ∈ range M, G m x * inner ℝ (U m - D m) (U x - D x))
  have : inner ℝ (D m) (D m) ≤ _ := EEle ψ (th m hm) (χ m)
  --> this : inner ℝ (D m) (D m) ≤ 2 * ip (h m) (h m) * gam ψ (χ m) (χ m)
  linarith

theorem exists_form {X : Type} {K : X → X → ℝ} (h : PosKernel K) : ∃ B : (X →₀ ℝ) →ₗ[ℝ] (X →₀ ℝ) →ₗ[ℝ] ℝ,
    (∀ a, 0 ≤ B a a) ∧ (∀ a b, B a b = B b a) ∧ ∀ x y, B (.single x 1) (.single y 1) = K x y := by
  refine ⟨Finsupp.linearCombination ℝ fun x => Finsupp.linearCombination ℝ (K x), fun a => ?_, fun a b => ?_, by simp⟩
  --> a : X →₀ ℝ  ⊢ 0 ≤ ((Finsupp.linearCombination ℝ fun x => Finsupp.linearCombination ℝ (K x)) a) a
  · refine (h.sum_nonneg a.support a id).trans_eq ?_
    --> ⊢ ∑ i ∈ a.support, ∑ j ∈ a.support, a i * K (id i) (id j) * a j = …
    simp [Finsupp.linearCombination_apply, Finsupp.sum, mul_sum]; /-> ⊢ ∑ x ∈ a.support, ∑ x_1 ∈ a.support, a x * K x x_1 * a x_1 = ∑ x ∈ a.support, ∑ i ∈ a.support, a x * (a i * K x i) -/ sring
  --> a b : X →₀ ℝ
  --> ⊢ ((Finsupp.linearCombination ℝ fun x => Finsupp.linearCombination ℝ (K x)) a) b = ((Finsupp.linearCombination ℝ fun x => Finsupp.linearCombination ℝ (K x)) b) a
  · simp [Finsupp.linearCombination_apply, Finsupp.sum, mul_sum]; rw [sum_comm]
    --> ⊢ ∑ y ∈ b.support, ∑ x ∈ a.support, a x * (b y * K x y) = ∑ x ∈ b.support, ∑ i ∈ a.support, b x * (a i * K x i)
    exact sum_congr rfl fun x _ => sum_congr rfl fun y _ => by rw [h.symm]; /-> x : X;  x✝¹ : x ∈ b.support;  y : X;  x✝ : y ∈ a.support  ⊢ a y * (b x * K x y) = b x * (a y * K x y) -/ ring
def gr {X : Type} (K : X → X → ℝ) (n : ℕ) (c d : ℕ → ℝ) (p q : ℕ → X) := ∑ j ∈ range n, d j * ∑ i ∈ range n, c i * K (p i) (q j)
theorem bessel' {X : Type} {K : X → X → ℝ} (h : PosKernel K) (el : Space → X) (M n nH : ℕ) (C : ℕ → ℕ → ℝ) (p : ℕ → ℕ → X) (y : ℕ → ℝ) (q : ℕ → X) :
    ∃ cr : ℕ → ℝ, ∀ (x : Config 18) (t : ℝ) (ξ : ℕ → ℝ),
    ∑ m ∈ range M, (2 * (ξ m * ((∑ i, cb n (fun j z => K (el z) (p m j)) (C m) (x i)) * t)) - cr m * (ξ m * t) - ∑ l ∈ range M, gr K n (C m) (C l) (p m) (p l) * (ξ m * ξ l))
      ≤ (∑ i, ∑ j, K (el (x i)) (el (x j)) - 2 * ∑ i, cb nH (fun j z => K (el z) (q j)) y (x i) + gr K nH y y q q) * t^2 := by
  obtain ⟨B, p0, sy, e⟩ := exists_form h
  --> B : (X →₀ ℝ) →ₗ[ℝ] (X →₀ ℝ) →ₗ[ℝ] ℝ;  p0 : ∀ (a : X →₀ ℝ), 0 ≤ (B a) a
  --> sy : ∀ (a b : X →₀ ℝ), (B a) b = (B b) a;  e : ∀ (x y : X), ((B fun₀ | x => 1) fun₀ | y => 1) = K x y
  obtain ⟨s, e⟩ : ∃ s : X → X →₀ ℝ, ∀ x y, B (s x) (s y) = K x y := ⟨_, e⟩
  let v n (c : ℕ → ℝ) (p : ℕ → X) := ∑ j ∈ range n, c j • s (p j)
  refine ⟨fun m => 2 * B (v nH y q) (v n (C m) (p m)), fun x t ξ => ?_⟩
  --> x : Config 18;  t : ℝ;  ξ : ℕ → ℝ
  --> ⊢ ∑ m ∈ range M, (… - (fun m => 2 * (B (v nH y q)) (v n (C m) (p m))) m * (ξ m * t) - …) ≤ …
  let A := ∑ i, s (el (x i))
  have e1 n c d p q : gr K n c d p q = B (v n c p) (v n d q) := by simp [v, gr, e]
  have e2 n c (p : ℕ → X) : ∑ i, cb n (fun j z => K (el z) (p j)) c (x i) = B A (v n c p) := by
    simp [v, A, cb, e, mul_sum]; /-> ⊢ ∑ i, ∑ x_1 ∈ range n, c x_1 * K (el (x i)) (p x_1) = ∑ x_1 ∈ range n, ∑ i, c x_1 * K (el (x i)) (p x_1) -/ exact sum_comm
  have e3 : ∑ i, ∑ j, K (el (x i)) (el (x j)) = B A A := by simp [A, e]; /-> ⊢ ∑ i, ∑ j, K (el (x i)) (el (x j)) = ∑ x_1, ∑ x_2, K (el (x x_2)) (el (x x_1)) -/ exact sum_comm
  simp only [e1, e2, e3]
  --> ⊢ ∑ x ∈ range M, (2 * (ξ x * ((B A) (v n (C x) (p x)) * t)) - 2 * (B (v nH y q)) (v n (C x) (p x)) * (ξ x * t) - ∑ x_1 ∈ range M, (B (v n (C x) (p x))) (v n (C x_1) (p x_1)) * (ξ x * ξ x_1)) ≤ ((B A) A - 2 * (B A) (v nH y q) + (B (v nH y q)) (v nH y q)) * t ^ 2
  clear_value A v
  have k := p0 (t • A - t • v nH y q - ∑ m ∈ range M, ξ m • v n (C m) (p m))
  --> k : 0 ≤ (B (t • A - t • v nH y q - ∑ m ∈ range M, ξ m • v n (C m) (p m))) (t • A - t • v nH y q - ∑ m ∈ range M, ξ m • v n (C m) (p m))
  obtain ⟨z, hz⟩ : ∃ z, z = ∑ m ∈ range M, ξ m • v n (C m) (p m) := ⟨_, rfl⟩
  calc _ = 2*t*B A z - 2*t*B (v nH y q) z - B z z := by
        have f a : B a z = ∑ m ∈ range M, ξ m * B a (v n (C m) (p m)) := by simp [hz]
        rw [f, f, f, mul_sum, mul_sum, ← sum_sub_distrib, ← sum_sub_distrib]; refine sc fun m _ => ?_
        --> m : ℕ;  x✝ : m < M
        --> ⊢ 2 * (ξ m * ((B A) (v n (C m) (p m)) * t)) - 2 * (B (v nH y q)) (v n (C m) (p m)) * (ξ m * t) - ∑ x ∈ range M, (B (v n (C m) (p m))) (v n (C x) (p x)) * (ξ m * ξ x) = 2 * t * (ξ m * (B A) (v n (C m) (p m))) - 2 * t * (ξ m * (B (v nH y q)) (v n (C m) (p m))) - ξ m * (B z) (v n (C m) (p m))
        rw [sy z, f, mul_sum]; /-> ⊢ … = … - ∑ i ∈ range M, ξ m * (ξ i * (B (v n (C m) (p m))) (v n (C i) (p i))) -/ congr 1 <;> sring
    _ ≤ _ := by
      rw [← hz] at k; simp [sy z A, sy z (v _ _ _), sy (v _ _ _) A] at k; /-> k : t * (B A) z ≤ t * (t * (B A) A - t * (B A) (v nH y q) - (B A) z) - t * (t * (B A) (v nH y q) - t * (B (v nH y q)) (v nH y q) - (B (v nH y q)) z) + (B z) z + t * (B (v nH y q)) z -/ linarith
theorem pairs {N : ℕ} (f : Fin N → Fin N → ℝ) (h : ∀ i j, f i j = f j i) : ∑ i, ∑ j, f i j = 2 * ∑ i, ∑ j ∈ Iio i, f i j + ∑ i, f i i := …  -- left out, as it's much like another proof
end W
end
end

-- Module Grid
section
open QM Finset Real Numerics
noncomputable section
namespace W
open ProbabilityTheory in
theorem hoef {l : ℝ} (h0 : 0 ≤ l) (h1 : 0 ≤ 1-l) (D : ℝ) : (1-l) * exp (-(D*l)) + l * exp (D*(1-l)) ≤ exp (D^2/8) := by
  let μ : Measure Bool := ENNReal.ofReal (1-l) • .dirac false + ENNReal.ofReal l • .dirac true
  have : IsProbabilityMeasure μ := ⟨by simp [μ, ← ENNReal.ofReal_add h1 h0]⟩
  have e (f : Bool → ℝ) : ∫ x, f x ∂μ = (1-l) * f false + l * f true := by
    rw [integral_fintype Integrable.of_finite]; simp [μ, Measure.real, ENNReal.toReal_ofReal h1, h0]; /-> ⊢ l * f true + (1 - l) * f false = (1 - l) * f false + l * f true -/ ring
  have := (hasSubgaussianMGF_of_mem_Icc (μ := μ) (X := fun b => if b then 1 else 0) (a := 0) (b := 1) (by fun_prop) (.of_forall fun b => by cases b <;> simp)).mgf_le D
  --> this : mgf (fun ω => (if ω = true then 1 else 0) - ∫ (x : Bool), if x = true then 1 else 0 ∂μ) μ D ≤ rexp (↑((‖1 - 0‖₊ / 2) ^ 2) * D ^ 2 / 2)
  simp [mgf, e] at this
  --> this : (1 - l) * rexp (-(D * l)) + l * rexp (D * (1 - l)) ≤ rexp ((2 ^ 2)⁻¹ * D ^ 2 / 2)
  exact this.trans (le_of_eq (by ring_nf))
theorem node_nn (c a h x) : 0 ≤ node c a h x := by unfold node; /-> ⊢ 0 ≤ if 0 ≤ c then rexp (-a * x ^ 2 - (a * h * (2 * |x| + h)) ^ 2 / 8) else if a * h ^ 2 < 1.0001 then rexp (-a * x ^ 2 + a * h ^ 2 / 4) else rexp (-a * max 0 (|x| - h) ^ 2) -/ split_ifs <;> positivity
theorem node_lo {c a h l : ℝ} (hc : 0 ≤ c) (ha : 0 ≤ a) (hh : 0 ≤ h) (h0 : 0 ≤ l) (h1 : 0 ≤ 1-l) (x) :
    (1-l) * node c a h x + l * node c a h (x+h) ≤ exp (-a*(x+l*h)^2) := by
  simp only [node, if_pos hc]
  --> ⊢ (1 - l) * rexp (-a * x ^ 2 - (a * h * (2 * |x| + h)) ^ 2 / 8) + l * rexp (-a * (x + h) ^ 2 - (a * h * (2 * |x + h| + h)) ^ 2 / 8) ≤ rexp (-a * (x + l * h) ^ 2)
  have b (y : ℝ) (q : |2*x+h| ≤ 2*|y|+h) : (a*h*(2*x+h))^2 ≤ (a*h*(2*|y|+h))^2 := by
    rw [mul_pow, mul_pow (a*h), ← sq_abs (2*x+h)]; /-> ⊢ (a * h) ^ 2 * |2 * x + h| ^ 2 ≤ (a * h) ^ 2 * (2 * |y| + h) ^ 2 -/ gcongr
  have b1 := b x (by rw [abs_le]; /-> ⊢ -(2 * |x| + h) ≤ 2 * x + h ∧ 2 * x + h ≤ 2 * |x| + h -/ constructor <;> linarith [le_abs_self x, neg_abs_le x])
  --> b1 : (a * h * (2 * x + h)) ^ 2 ≤ (a * h * (2 * |x| + h)) ^ 2
  have b2 := b (x+h) (by rw [abs_le]; /-> ⊢ -(2 * |x + h| + h) ≤ 2 * x + h ∧ 2 * x + h ≤ 2 * |x + h| + h -/ constructor <;> linarith [le_abs_self (x+h), neg_abs_le (x+h)])
  --> b2 : (a * h * (2 * x + h)) ^ 2 ≤ (a * h * (2 * |x + h| + h)) ^ 2
  have p : 0 ≤ a*h^2*l*(1-l) := by positivity
  have := mul_le_mul_of_nonneg_right (hoef h0 h1 (-(a*h*(2*x+h)))) (exp_pos (-a*(x+l*h)^2-(-(a*h*(2*x+h)))^2/8)).le
  --> this : ((1 - l) * rexp (-(-(a * h * (2 * x + h)) * l)) + l * rexp (-(a * h * (2 * x + h)) * (1 - l))) * rexp (-a * (x + l * h) ^ 2 - (-(a * h * (2 * x + h))) ^ 2 / 8) ≤ rexp ((-(a * h * (2 * x + h))) ^ 2 / 8) * rexp (-a * (x + l * h) ^ 2 - (-(a * h * (2 * x + h))) ^ 2 / 8)
  rw [add_mul, mul_assoc (1-l), mul_assoc l, ← exp_add, ← exp_add, ← exp_add, add_sub_cancel] at this
  --> this : (1 - l) * rexp (-(-(a * h * (2 * x + h)) * l) + …) + l * rexp (-(a * h * (2 * x + h)) * (1 - l) + …) ≤ rexp (-a * (x + l * h) ^ 2)
  refine le_trans ?_ this
  --> ⊢ … ≤ (1 - l) * rexp (-(-(a * h * (2 * x + h)) * l) + (-a * (x + l * h) ^ 2 - (-(a * h * (2 * x + h))) ^ 2 / 8)) + l * rexp (-(a * h * (2 * x + h)) * (1 - l) + (-a * (x + l * h) ^ 2 - (-(a * h * (2 * x + h))) ^ 2 / 8))
  gcongr _ * rexp ?_ + _ * rexp ?_ <;> linarith
theorem node_hi {c a h l : ℝ} (hc : ¬ 0 ≤ c) (ha : 0 ≤ a) (hh : 0 ≤ h) (h0 : 0 ≤ l) (h1 : 0 ≤ 1-l) (x) :
    exp (-a*(x+l*h)^2) ≤ (1-l) * node c a h x + l * node c a h (x+h) := by
  simp only [node, if_neg hc]; split_ifs
  --> h✝ : a * h ^ 2 < 1.0001
  --> ⊢ rexp (-a * (x + l * h) ^ 2) ≤ (1 - l) * rexp (-a * x ^ 2 + a * h ^ 2 / 4) + l * rexp (-a * (x + h) ^ 2 + a * h ^ 2 / 4)
  · refine le_trans (exp_le_exp.2 ?_) (convexOn_exp.2 trivial trivial h1 h0 (by ring))
    --> ⊢ -a * (x + l * h) ^ 2 ≤ (1 - l) • (-a * x ^ 2 + a * h ^ 2 / 4) + l • (-a * (x + h) ^ 2 + a * h ^ 2 / 4)
    have p : 0 ≤ a*h^2*(l-1/2)^2 := by positivity
    simp only [smul_eq_mul]; /-> ⊢ -a * (x + l * h) ^ 2 ≤ (1 - l) * (-a * x ^ 2 + a * h ^ 2 / 4) + l * (-a * (x + h) ^ 2 + a * h ^ 2 / 4) -/ linarith
  --> h✝ : ¬a * h ^ 2 < 1.0001
  --> ⊢ rexp (-a * (x + l * h) ^ 2) ≤ (1 - l) * rexp (-a * max 0 (|x| - h) ^ 2) + l * rexp (-a * max 0 (|x + h| - h) ^ 2)
  have b (y z : ℝ) (q : |y-z| ≤ h) : exp (-a*z^2) ≤ exp (-a*max 0 (|y|-h)^2) := by
    rw [← sq_abs z, neg_mul, neg_mul]; gcongr
    --> ⊢ max 0 (|y| - h) ≤ |z|
    exact max_le (abs_nonneg _) (by linarith [abs_sub_abs_le_abs_sub y z])
  have b1 := b x (x+l*h) (by rw [abs_le]; /-> ⊢ -h ≤ x - (x + l * h) ∧ x - (x + l * h) ≤ h -/ constructor <;> nlinarith)
  --> b1 : rexp (-a * (x + l * h) ^ 2) ≤ rexp (-a * max 0 (|x| - h) ^ 2)
  have b2 := b (x+h) (x+l*h) (by rw [abs_le]; /-> ⊢ -h ≤ x + h - (x + l * h) ∧ x + h - (x + l * h) ≤ h -/ constructor <;> nlinarith)
  --> b2 : rexp (-a * (x + l * h) ^ 2) ≤ rexp (-a * max 0 (|x + h| - h) ^ 2)
  nlinarith
theorem cell1 {lo hi x : ℝ} {n : ℕ} (hn : 0 < n) (a : lo ≤ x) (b : x ≤ hi) :
    0 ≤ (hi-lo)/n ∧ ∃ i < n, ∃ l : ℝ, 0 ≤ l ∧ 0 ≤ 1-l ∧ x = lo + i*((hi-lo)/n) + l*((hi-lo)/n) := by
  have p : 0 ≤ (hi-lo)/n := div_nonneg (by linarith) (by positivity)
  obtain ⟨i, hi', c, d⟩ := exists_mesh_cell (fun i => lo + i*((hi-lo)/n)) hn (x := x) ⟨by simpa, by field_simp; /-> ⊢ x ≤ lo + (hi - lo) -/ linarith⟩
  --> i : ℕ;  hi' : i < n;  c : lo + ↑i * ((hi - lo) / ↑n) ≤ x;  d : x ≤ lo + ↑(i + 1) * ((hi - lo) / ↑n)
  obtain ⟨s, l, h1, h2, h3, h4⟩ := Icc_subset_segment (𝕜 := ℝ) ⟨c,d⟩
  --> s l : ℝ;  h1 : 0 ≤ s;  h2 : 0 ≤ l;  h3 : s + l = 1
  --> h4 : s • (lo + ↑i * ((hi - lo) / ↑n)) + l • (lo + ↑(i + 1) * ((hi - lo) / ↑n)) = x
  obtain rfl : s = 1-l := by linarith
  exact ⟨p, i, hi', l, h2, h1, by rw [← h4]; simp; /-> ⊢ (1 - l) * (lo + ↑i * ((hi - lo) / ↑n)) + l * (lo + (↑i + 1) * ((hi - lo) / ↑n)) = … -/ ring⟩
def ND (c : ℝ) (g lo hi : ℕ → ℝ) (n : ℕ → ℕ) (d i : ℕ) := node c (g 0) ((hi d-lo d)/n d) (lo d + i*((hi d-lo d)/n d) - g (d+1))
theorem box {K : ℕ} {c lo hi : ℕ → ℝ} {g : ℕ → ℕ → ℝ} {n : ℕ → ℕ} {B : ℝ} (hn : ∀ d, 0 < n d) (ha : ∀ k < K, 0 ≤ g k 0)
    (H : ∀ i < n 0+1, ∀ j < n 1+1, ∀ l < n 2+1, B ≤ ∑ k ∈ range K, c k * ND (c k) (g k) lo hi n 0 i * ND (c k) (g k) lo hi n 1 j * ND (c k) (g k) lo hi n 2 l)
    (x : Space) (hx : ∀ d : Fin 3, lo d ≤ x d ∧ x d ≤ hi d) : B ≤ ∑ k ∈ range K, c k * gs (g k) x := by
  choose hh i hi' l l0 l1 e using fun d : Fin 3 => cell1 (hn d) (hx d).1 (hx d).2
  --> hh : ∀ (d : Fin 3), 0 ≤ (hi ↑d - lo ↑d) / ↑(n ↑d);  i : Fin 3 → ℕ;  hi' : ∀ (d : Fin 3), i d < n ↑d
  --> l : Fin 3 → ℝ;  l0 : ∀ (d : Fin 3), 0 ≤ l d;  l1 : ∀ (d : Fin 3), 0 ≤ 1 - l d
  --> e : ∀ (d : Fin 3), x.ofLp d = lo ↑d + ↑(i d) * ((hi ↑d - lo ↑d) / ↑(n ↑d)) + l d * ((hi ↑d - lo ↑d) / ↑(n ↑d))
  have st (d : Fin 3) (w : ℕ → ℝ) (p : ∀ k, 0 ≤ w k) (h : ∀ i < n d+1, B ≤ ∑ k ∈ range K, w k * (c k * ND (c k) (g k) lo hi n d i)) :
      B ≤ ∑ k ∈ range K, w k * (c k * exp (-g k 0 * (x d - g k (d+1))^2)) := by
    have := add_le_add (mul_le_mul_of_nonneg_left (h (i d) (by have := hi' d; omega)) (l1 d)) (mul_le_mul_of_nonneg_left (h (i d+1) (by have := hi' d; omega)) (l0 d))
    --> this : (1 - l d) * B + l d * B ≤ (1 - l d) * ∑ k ∈ range K, w k * (c k * ND (c k) (g k) lo hi n (↑d) (i d)) + l d * ∑ k ∈ range K, w k * (c k * ND (c k) (g k) lo hi n (↑d) (i d + 1))
    rw [mul_sum, mul_sum, ← sum_add_distrib] at this
    --> this : (1 - l d) * B + l d * B ≤ ∑ x ∈ range K, ((1 - l d) * (w x * (c x * ND (c x) (g x) lo hi n (↑d) (i d))) + l d * (w x * (c x * ND (c x) (g x) lo hi n (↑d) (i d + 1))))
    refine le_trans (by linarith) (this.trans (sl fun k hk => ?_))
    --> k : ℕ;  hk : k < K
    --> ⊢ (1 - l d) * (w k * (c k * ND (c k) (g k) lo hi n (↑d) (i d))) + l d * (w k * (c k * ND (c k) (g k) lo hi n (↑d) (i d + 1))) ≤ …
    have h0 := hh d
    --> h0 : 0 ≤ (hi ↑d - lo ↑d) / ↑(n ↑d)
    simp only [ND, e d]
    --> ⊢ (1 - l d) * (w k * (c k * node (c k) (g k 0) ((hi ↑d - lo ↑d) / ↑(n ↑d)) (lo ↑d + ↑(i d) * ((hi ↑d - lo ↑d) / ↑(n ↑d)) - g k (↑d + 1)))) + l d * (w k * (c k * node (c k) (g k 0) ((hi ↑d - lo ↑d) / ↑(n ↑d)) (lo ↑d + ↑(i d + 1) * ((hi ↑d - lo ↑d) / ↑(n ↑d)) - g k (↑d + 1)))) ≤ w k * (c k * rexp (-g k 0 * (lo ↑d + ↑(i d) * ((hi ↑d - lo ↑d) / ↑(n ↑d)) + l d * ((hi ↑d - lo ↑d) / ↑(n ↑d)) - g k (↑d + 1)) ^ 2))
    generalize (hi d-lo d)/n d = s at h0
    --> s : ℝ;  h0 : 0 ≤ s
    --> ⊢ (1 - l d) * (w k * (c k * node (c k) (g k 0) s (lo ↑d + ↑(i d) * s - g k (↑d + 1)))) + l d * (w k * (c k * node (c k) (g k 0) s (lo ↑d + ↑(i d + 1) * s - g k (↑d + 1)))) ≤ w k * (c k * rexp (-g k 0 * (lo ↑d + ↑(i d) * s + l d * s - g k (↑d + 1)) ^ 2))
    rw [show lo d + ((i d+1:ℕ):ℝ)*s - g k (d+1) = lo d + i d*s - g k (d+1) + s by push_cast; ring, add_sub_right_comm _ (l d*s)]
    --> ⊢ … + l d * (w k * (c k * node (c k) (g k 0) s (lo ↑d + ↑(i d) * s - g k (↑d + 1) + s))) ≤ w k * (c k * rexp (-g k 0 * (lo ↑d + ↑(i d) * s - g k (↑d + 1) + l d * s) ^ 2))
    by_cases q : 0 ≤ c k
    --> q : 0 ≤ c k
    · linarith [mul_le_mul_of_nonneg_left (node_lo q (ha k hk) h0 (l0 d) (l1 d) (lo d + i d*s - g k (d+1))) (mul_nonneg (p k) q)]
    --> q : ¬0 ≤ c k
    · linarith [mul_le_mul_of_nonneg_left (node_hi q (ha k hk) h0 (l0 d) (l1 d) (lo d + i d*s - g k (d+1))) (mul_nonneg (p k) (show 0 ≤ -c k by linarith))]
  refine (st 0 (fun k => exp (-g k 0*(x 1-g k 2)^2) * exp (-g k 0*(x 2-g k 3)^2)) (fun _ => by positivity) fun i a => ?_).trans_eq (sc fun k _ => by
    --> k : ℕ;  x✝ : k < K
    --> ⊢ rexp (-g k 0 * (x.ofLp 1 - g k 2) ^ 2) * rexp (-g k 0 * (x.ofLp 2 - g k 3) ^ 2) * (c k * rexp (-g k 0 * (x.ofLp 0 - g k (↑0 + 1)) ^ 2)) = c k * gs (g k) x
    simp only [gs, ns, mul_add, exp_add]; simp [pt]; /-> ⊢ rexp (-(g k 0 * (x.ofLp 1 - g k 2) ^ 2)) * rexp (-(g k 0 * (x.ofLp 2 - g k 3) ^ 2)) * (c k * rexp (-(g k 0 * (x.ofLp 0 - g k 1) ^ 2))) = c k * (rexp (-(g k 0 * (x.ofLp 0 - g k 1) ^ 2)) * rexp (-(g k 0 * (x.ofLp 1 - g k 2) ^ 2)) * rexp (-(g k 0 * (x.ofLp 2 - g k 3) ^ 2))) -/ ring)
  --> hi' : ∀ (d : Fin 3), i✝ d < n ↑d
  --> e : ∀ (d : Fin 3), x.ofLp d = lo ↑d + ↑(i✝ d) * ((hi ↑d - lo ↑d) / ↑(n ↑d)) + l d * ((hi ↑d - lo ↑d) / ↑(n ↑d))
  --> i : ℕ;  a : i < n ↑0 + 1
  --> ⊢ B ≤ ∑ k ∈ range K, rexp (-g k 0 * (x.ofLp 1 - g k 2) ^ 2) * rexp (-g k 0 * (x.ofLp 2 - g k 3) ^ 2) * (c k * ND (c k) (g k) lo hi n (↑0) i)
  refine (st 1 (fun k => ND (c k) (g k) lo hi n 0 i * exp (-g k 0*(x 2-g k 3)^2)) (fun _ => mul_nonneg (node_nn ..) (exp_pos _).le) fun j b => ?_).trans_eq (sc fun k _ => by simp; /-> k : ℕ;  x✝ : k < K  ⊢ ND (c k) (g k) lo hi n 0 i * rexp (-(g k 0 * (x.ofLp 2 - g k 3) ^ 2)) * (c k * rexp (-(g k 0 * (x.ofLp 1 - g k 2) ^ 2))) = rexp (-(g k 0 * (x.ofLp 1 - g k 2) ^ 2)) * rexp (-(g k 0 * (x.ofLp 2 - g k 3) ^ 2)) * (c k * ND (c k) (g k) lo hi n 0 i) -/ ring)
  --> j : ℕ;  b : j < n ↑1 + 1
  --> ⊢ B ≤ ∑ k ∈ range K, ND (c k) (g k) lo hi n 0 i * … * (c k * ND (c k) (g k) lo hi n (↑1) j)
  refine (st 2 (fun k => ND (c k) (g k) lo hi n 0 i * ND (c k) (g k) lo hi n 1 j) (fun _ => mul_nonneg (node_nn ..) (node_nn ..)) fun l d => ?_).trans_eq (sc fun k _ => by simp; /-> k : ℕ;  x✝ : k < K  ⊢ ND (c k) (g k) lo hi n 0 i * ND (c k) (g k) lo hi n 1 j * (c k * rexp (-(g k 0 * (x.ofLp 2 - g k 3) ^ 2))) = ND (c k) (g k) lo hi n 0 i * rexp (-(g k 0 * (x.ofLp 2 - g k 3) ^ 2)) * (c k * ND (c k) (g k) lo hi n 1 j) -/ ring)
  --> l0 : ∀ (d : Fin 3), 0 ≤ l✝ d;  l1 : ∀ (d : Fin 3), 0 ≤ 1 - l✝ d
  --> e : ∀ (d : Fin 3), x.ofLp d = lo ↑d + ↑(i✝ d) * ((hi ↑d - lo ↑d) / ↑(n ↑d)) + l✝ d * ((hi ↑d - lo ↑d) / ↑(n ↑d))
  --> l : ℕ;  d : l < n ↑2 + 1
  --> ⊢ B ≤ ∑ k ∈ range K, ND (c k) (g k) lo hi n 0 i * ND (c k) (g k) lo hi n 1 j * (c k * ND (c k) (g k) lo hi n (↑2) l)
  exact (H i a j b l d).trans_eq (sc fun k _ => by simp; /-> k : ℕ;  x✝ : k < K  ⊢ c k * ND (c k) (g k) lo hi n 0 i * ND (c k) (g k) lo hi n 1 j * ND (c k) (g k) lo hi n 2 l = … * (c k * ND (c k) (g k) lo hi n 2 l) -/ ring)
theorem tree {M : ℕ} {lo hi : ℕ → ℕ → ℝ} {ch ax : ℕ → ℕ} {P : Space → Prop}
    (leaf : ∀ b < M, ch b = 0 → ∀ x : Space, (∀ d : Fin 3, lo b d ≤ x d ∧ x d ≤ hi b d) → P x)
    (sp : ∀ b < M, ch b = 0 ∨ (b < ch b ∧ ch b+1 < M ∧ ax b < 3 ∧ lo (ch b+1) (ax b) ≤ hi (ch b) (ax b) ∧
      ∀ d < 3, lo (ch b) d ≤ lo b d ∧ hi b d ≤ hi (ch b+1) d ∧ (d = ax b ∨ (hi b d ≤ hi (ch b) d ∧ lo (ch b+1) d ≤ lo b d))))
    (b : ℕ) (hb : b < M) (x : Space) (hx : ∀ d : Fin 3, lo b d ≤ x d ∧ x d ≤ hi b d) : P x := by
  rcases sp b hb with h | ⟨h1,h2,h3,h4,h5⟩
  --> h : ch b = 0
  · exact leaf b hb h x hx
  --> h1 : b < ch b;  h2 : ch b + 1 < M;  h3 : ax b < 3;  h4 : lo (ch b + 1) (ax b) ≤ hi (ch b) (ax b)
  --> h5 : ∀ d < 3, lo (ch b) d ≤ lo b d ∧ hi b d ≤ hi (ch b + 1) d ∧ (d = ax b ∨ hi b d ≤ hi (ch b) d ∧ lo (ch b + 1) d ≤ lo b d)
  rcases le_total (x ⟨_,h3⟩) (hi (ch b) (ax b)) with c | c
  --> c : x.ofLp ⟨ax b, h3⟩ ≤ hi (ch b) (ax b)
  · refine tree leaf sp (ch b) (by omega) x fun d => ?_
    --> d : Fin 3  ⊢ lo (ch b) ↑d ≤ x.ofLp d ∧ x.ofLp d ≤ hi (ch b) ↑d
    obtain ⟨p,q,r⟩ := h5 d d.2
    --> p : lo (ch b) ↑d ≤ lo b ↑d;  q : hi b ↑d ≤ hi (ch b + 1) ↑d
    --> r : ↑d = ax b ∨ hi b ↑d ≤ hi (ch b) ↑d ∧ lo (ch b + 1) ↑d ≤ lo b ↑d
    refine ⟨p.trans (hx d).1, ?_⟩
    --> ⊢ x.ofLp d ≤ hi (ch b) ↑d
    rcases r with r | r
    --> r : ↑d = ax b
    · simpa [← r] using c
    --> r : hi b ↑d ≤ hi (ch b) ↑d ∧ lo (ch b + 1) ↑d ≤ lo b ↑d
    · exact (hx d).2.trans r.1
  --> c : hi (ch b) (ax b) ≤ x.ofLp ⟨ax b, h3⟩
  · refine tree leaf sp (ch b+1) h2 x fun d => ?_
    --> d : Fin 3  ⊢ lo (ch b + 1) ↑d ≤ x.ofLp d ∧ x.ofLp d ≤ hi (ch b + 1) ↑d
    obtain ⟨p,q,r⟩ := h5 d d.2
    --> p : lo (ch b) ↑d ≤ lo b ↑d;  q : hi b ↑d ≤ hi (ch b + 1) ↑d
    --> r : ↑d = ax b ∨ hi b ↑d ≤ hi (ch b) ↑d ∧ lo (ch b + 1) ↑d ≤ lo b ↑d
    refine ⟨?_, (hx d).2.trans q⟩
    --> ⊢ lo (ch b + 1) ↑d ≤ x.ofLp d
    rcases r with r | r
    --> r : ↑d = ax b
    · simpa [← r] using h4.trans c
    --> r : hi b ↑d ≤ hi (ch b) ↑d ∧ lo (ch b + 1) ↑d ≤ lo b ↑d
    · exact r.2.trans (hx d).1
termination_by M - b
theorem outside {K : ℕ} {c lo hi : ℕ → ℝ} {g : ℕ → ℕ → ℝ} {B : ℝ} (ha : ∀ k < K, 0 ≤ g k 0)
    (hb : ∀ k < K, ∀ d < 3, lo d + 900 ≤ g k (d+1) ∧ g k (d+1) + 900 ≤ hi d)
    (H : B ≤ ∑ k ∈ range K, min 0 (c k) * exp (-g k 0 * 810000)) (x : Space)
    (hx : ¬ ∀ d : Fin 3, lo d ≤ x d ∧ x d ≤ hi d) : B ≤ ∑ k ∈ range K, c k * gs (g k) x := by
  refine H.trans (sl fun k hk => ?_)
  --> k : ℕ;  hk : k < K  ⊢ min 0 (c k) * rexp (-g k 0 * 810000) ≤ c k * gs (g k) x
  have n : 900 ≤ ‖x - pt (g k)‖ := by
    by_contra q; refine hx fun d => ?_
    --> q : ¬900 ≤ ‖x - pt (g k)‖;  d : Fin 3  ⊢ lo ↑d ≤ x.ofLp d ∧ x.ofLp d ≤ hi ↑d
    have a := abs_le.1 (PiLp.norm_apply_le (x - pt (g k)) d)
    --> a : -‖x - pt (g k)‖ ≤ (x - pt (g k)).ofLp d ∧ (x - pt (g k)).ofLp d ≤ ‖x - pt (g k)‖
    have e : (x - pt (g k)) d = x d - g k (d+1) := by fin_cases d <;> rfl
    have b := hb k hk d d.2
    --> b : lo ↑d + 900 ≤ g k (↑d + 1) ∧ g k (↑d + 1) + 900 ≤ hi ↑d
    constructor <;> linarith [a.1, a.2, b.1, b.2]
  have : gs (g k) x ≤ exp (-g k 0*810000) := exp_le_exp.2 (mul_le_mul_of_nonpos_left (by nlinarith) (by linarith [ha k hk]))
  nlinarith [min_le_left 0 (c k), min_le_right 0 (c k), gs_pos (g k) x]
end W
end
end

-- Module Aux1
section
open QM Finset Real Numerics
noncomputable section
namespace W
variable {n m K : ℕ} {f : ℕ → Fn} {ψ : Config 18 → ℝ}
theorem max3 {a b c : ℕ} {B : ℝ} {f : ℕ → ℕ → ℕ → ℝ} (h : ∑ i ∈ range a, ∑ j ∈ range b, ∑ l ∈ range c, max 0 (B - f i j l) ≤ 0) :
    ∀ i < a, ∀ j < b, ∀ l < c, B ≤ f i j l := by
  intro i hi j hj l hl
  --> i : ℕ;  hi : i < a;  j : ℕ;  hj : j < b;  l : ℕ;  hl : l < c
  have q {n i} {g : ℕ → ℝ} (h : ∑ i ∈ range n, g i ≤ 0) (hi : i < n) (p : ∀ i, 0 ≤ g i) : g i ≤ 0 := (single_le_sum (fun i _ => p i) (mem_range.2 hi)).trans h
  simpa using q (q (q h hi fun _ => by positivity) hj fun _ => by positivity) hl fun _ => by positivity
theorem symfill' {f M : ℕ → ℕ → ℝ} (h : ∀ i < n, ∀ j < n, j ≤ i → f i j = M i j) (s : ∀ i j, M i j = M j i) :
    ∀ i < n, ∀ j < n, (if j ≤ i then f i j else f j i) = M i j := fun _ a _ b => symfill h s a b
theorem ite_sym (f : ℕ → ℕ → ℝ) (i j) : (if j ≤ i then f i j else f j i) = if i ≤ j then f j i else f i j := by grind
theorem gs_cb {g : ℕ → ℝ} {F : ℕ → ℕ → ℝ} (a : 0 < g 0) (b : ∀ k < n, 0 < F k 0) (c) :
    (fun y => gs g y * cb n (fun k => gs (F k)) c y) = cb n (fun k => gs (PR g (F k))) fun k => c k * KK g (F k) := by
  ext y; rw [cb, mul_sum]; /-> y : Space  ⊢ ∑ i ∈ range n, gs g y * (c i * gs (F i) y) = cb n (fun k => gs (PR g (F k))) (fun k => c k * KK g (F k)) y -/ exact sc fun k hk => by rw [mul_left_comm, gs_mul a (b k hk), ← mul_assoc]
theorem fiber {o : ℕ → ℕ} {f : ℕ → ℝ} (h : ∀ j < n, o j < K) : ∑ a ∈ range K, ∑ j ∈ range n, (if o j = a then f j else 0) = ∑ j ∈ range n, f j := by
  rw [sum_comm]; /-> ⊢ (∑ y ∈ range n, ∑ x ∈ range K, if o y = x then f y else 0) = ∑ j ∈ range n, f j -/ exact sc fun j hj => by simp [h j hj]
theorem mown {r₀ : ℝ} (n) (o : ℕ → ℕ) (a) (c e : ℕ → ℝ) (h : ∀ j < n, 0 ≤ e j) : Minorant r₀ 6 (fun x => ∑ j ∈ range n, if o j = a then c j * exp (-e j * x^2) else 0)
    fun r R k => ∑ j ∈ range n, if o j = a then qm_below_gaussian (c j) (e j) 6 r R k else 0 := .sum fun j hj => by
  --> ⊢ Minorant r₀ 6 (fun x => if o j = a then c j * rexp (-e j * x ^ 2) else 0) fun r R k => if o j = a then qm_below_gaussian (c j) (e j) 6 r R k else 0
  by_cases q : o j = a <;> simp only [q, if_true, if_false]
  --> q : o j = a
  --> ⊢ Minorant r₀ 6 (fun x => c j * rexp (-e j * x ^ 2)) fun r R k => qm_below_gaussian (c j) (e j) 6 r R k
  · exact minorant_gaussian _ (h j hj)
  --> q : ¬o j = a  ⊢ Minorant r₀ 6 (fun x => 0) fun r R k => 0
  · simp [Minorant]
theorem fown {g cen : ℕ → ℕ → ℝ} {o : ℕ → ℕ} {c : ℕ → ℝ} {y : Space} (h : ∀ j, o j < K) (e : ∀ j < n, pt (g j) = pt (cen (o j))) :
    ∑ a ∈ range K, ∑ j ∈ range n, (if o j = a then c j * exp (-g j 0 * ‖y - pt (cen a)‖^2) else 0) = ∑ j ∈ range n, c j * gs (g j) y := by
  rw [sum_comm]; /-> ⊢ (∑ y_1 ∈ range n, ∑ x ∈ range K, if o y_1 = x then c y_1 * rexp (-g y_1 0 * ‖y - pt (cen x)‖ ^ 2) else 0) = ∑ j ∈ range n, c j * gs (g j) y -/ exact sc fun j hj => by simp [h j, gs, e j hj]
theorem hardyc {v U u : Fn} {ep : ℕ → ℝ} {R : ℕ → Space} {c : ℝ} (hv : Trial v) (hU : Weight U) (p : ∀ a < n, 0 ≤ ep a)
    (h : ∀ y, (∀ a, y ≠ R a) → v y + c ≤ U y + ∑ a ∈ range n, ep a * (1/‖y - R a‖^2)) (hu : Test u) :
    (1 - 8 * ∑ a ∈ range n, ep a) * TT u u + ip (fun y => v y * u y) u + c * ip u u ≤ form₁ U u u := by
  have a : ∫ y, (v y * u y * u y + c * (u y * u y)) ≤ ∫ y, (U y * u y^2 + ∑ a ∈ range n, ep a * (1/‖y - R a‖^2 * u y^2)) := by
    refine integral_mono_ae (by fun_prop) (by fun_prop) ?_
    --> ⊢ (fun y => v y * u y * u y + c * (u y * u y)) ≤ᵐ[volume] fun y => …
    filter_upwards [ae_all_iff.2 fun a => volume.ae_ne (R a)] with y hy
    --> y : Space;  hy : ∀ (i : ℕ), y ≠ R i
    --> ⊢ v y * u y * u y + c * (u y * u y) ≤ U y * u y ^ 2 + ∑ a ∈ range n, ep a * (1 / ‖y - R a‖ ^ 2 * u y ^ 2)
    simp only [← mul_assoc, ← sum_mul]; /-> ⊢ v y * u y * u y + c * u y * u y ≤ U y * u y ^ 2 + (∑ i ∈ range n, ep i * (1 / ‖y - R i‖ ^ 2)) * u y ^ 2 -/ linarith [mul_le_mul_of_nonneg_right (h y hy) (sq_nonneg (u y))]
  simp (disch := fun_prop) only [integral_add, integral_finsetSum, integral_const_mul] at a
  --> a : (∫ (a : Space), v a * u a * u a) + c * ∫ (a : Space), u a * u a ≤ (∫ (a : Space), U a * u a ^ 2) + ∑ x ∈ range n, ep x * ∫ (a : Space), 1 / ‖a - R x‖ ^ 2 * u a ^ 2
  have b := sl fun a ha => mul_le_mul_of_nonneg_left (hardy hu (R a)) (p a ha)
  --> b : ∑ i ∈ range n, ep i * ∫ (x : Space), 1 / ‖x - R i‖ ^ 2 * u x ^ 2 ≤ ∑ i ∈ range n, ep i * (4 * ∫ (x : Space), gradSq u x)
  rw [← sum_mul] at b
  --> b : … ≤ (∑ i ∈ range n, ep i) * (4 * ∫ (x : Space), gradSq u x)
  rw [form₁_self hU hu.trial, TT_self hu.trial, ip, ip]; /-> ⊢ ((1 - 8 * ∑ a ∈ range n, ep a) * ((∫ (x : Space), gradSq u x) / 2) + ∫ (y : Space), v y * u y * u y) + c * ∫ (y : Space), u y * u y ≤ (∫ (x : Space), gradSq u x) / 2 + ∫ (x : Space), U x * u x ^ 2 -/ linarith
theorem feat {g A : ℕ → ℝ} {τ β w : ℝ} (a : 0 < τ) (c : 0 < w) (e : g 0 = τ + β) (x : Space) :
    w * (exp (-β * ‖x - pt A‖^2) * (exp (β * g 0 / τ * ds (g 1-A 1) (g 2-A 2) (g 3-A 3)) / w) * exp (-τ * ‖x - pt (fun d => (g 0 * g d - β * A d) / τ)‖^2)) = gs g x := by
  have k (p q r : ℝ) : w * (exp p * (exp q / w) * exp r) = exp (p+q+r) := by simp only [exp_add]; /-> ⊢ w * (rexp p * (rexp q / w) * rexp r) = rexp p * rexp q * rexp r -/ field_simp
  rw [k, gs]; congr 1; simp only [ns]; simp [pt, ds, e]; field_simp; /-> ⊢ β * (-(((x.ofLp 0 - A 1) ^ 2 + (x.ofLp 1 - A 2) ^ 2 + (x.ofLp 2 - A 3) ^ 2) * τ) + (τ + β) * ((g 1 - A 1) ^ 2 + (g 2 - A 2) ^ 2 + (g 3 - A 3) ^ 2)) + -((x.ofLp 0 * τ - ((τ + β) * g 1 - β * A 1)) ^ 2 + (x.ofLp 1 * τ - ((τ + β) * g 2 - β * A 2)) ^ 2 + (x.ofLp 2 * τ - ((τ + β) * g 3 - β * A 3)) ^ 2) = τ * (-β + -τ) * ((x.ofLp 0 - g 1) ^ 2 + (x.ofLp 1 - g 2) ^ 2 + (x.ofLp 2 - g 3) ^ 2) -/ ring
theorem scatter {ix : ℕ → ℕ} {c : ℕ → ℝ} (h : ∀ p, ix p < n) : cb n f (fun i => ∑ p ∈ range K, if ix p = i then c p else 0) = cb K (fun p => f (ix p)) c := by
  ext y; simp only [cb, sum_mul]; rw [sum_comm]; /-> y : Space  ⊢ ∑ y_1 ∈ range K, ∑ x ∈ range n, (if ix y_1 = x then c y_1 else 0) * f x y = ∑ x ∈ range K, c x * f (ix x) y -/ simp [h]
theorem dv {o k : ℕ} (h : k < n) : (o*n+k)/n = o := by rw [add_comm, Nat.add_mul_div_right _ _ (by omega), Nat.div_eq_of_lt h, zero_add]
theorem flat (a b : ℕ) (f : ℕ → ℕ → ℝ) : ∑ m ∈ range (a*b), f m (m/b) = ∑ o ∈ range a, ∑ k ∈ range b, f (o*b+k) o := by
  rw [← sum_range_div_mod a b fun o k => f (o*b+k) o]; /-> ⊢ ∑ m ∈ range (a * b), f m (m / b) = ∑ p ∈ range (a * b), f (p / b * b + p % b) (p / b) -/ simp only [Nat.div_add_mod']
theorem fit (S : St ψ) {e : ℕ → Fn} {h : Fn} {η : ℝ} {Sm G F : ℕ → ℕ → ℝ} (t : ∀ i < m, Trial (f i)) (te : ∀ j, Trial (e j)) (th : Trial h) (p : 0 < η)
    (hS : ∀ i < m, ∀ j < m, Sm i j = ip (f i) (f j)) (hG : ∀ j < n, ∀ k < n, G j k = ip (e j) (e k)) (hF : ∀ i < m, ∀ j, F i j = ip (f i) (e j)) (c d) :
    |gam ψ (cb n e c) h - gam ψ h (cb m f d)| ≤ η * gam ψ h h + (∑ j ∈ range n, ∑ k ∈ range n, c j * G j k * c k +
      ∑ i ∈ range m, d i * (∑ k ∈ range m, d k * Sm i k - 2 * ∑ j ∈ range n, c j * F i j)) / (2*η) := by
  have t2 j (_ : j < n) := te j
  --> t2 : ∀ j < n, Trial (e j)
  rw [gam_comm ψ h]; refine (gam_fit S (tcb t2 c) (tcb t d) th p).trans_eq ?_
  --> ⊢ η * gam ψ h h + (ip (cb n e c) (cb n e c) + (ip (cb m f d) (cb m f d) - 2 * ip (cb m f d) (cb n e c))) / (2 * η) = …
  rw [ip_quad t2, ← quad_congr hG, ip_cb t (tcb t d), ip_cb t (tcb t2 c), mul_sum, ← sum_sub_distrib]
  --> ⊢ η * gam ψ h h + (quad n G c + ∑ x ∈ range m, (d x * ip (f x) (cb m f d) - 2 * (d x * ip (f x) (cb n e c)))) / (2 * η) = …
  congr 3; refine sc fun i hi => ?_
  --> i : ℕ;  hi : i < m  ⊢ d i * ip (f i) (cb m f d) - 2 * (d i * ip (f i) (cb n e c)) = …
  rw [ip_cb' t (t i hi), ip_cb' t2 (t i hi), sc (f := fun k => d k * Sm i k) fun k hk => by rw [hS i hi k hk]]
  --> ⊢ d i * ∑ i_1 ∈ range m, d i_1 * ip (f i) (f i_1) - 2 * (d i * ∑ i_1 ∈ range n, c i_1 * ip (f i) (e i_1)) = d i * (∑ i_1 ∈ range m, d i_1 * ip (f i) (f i_1) - 2 * ∑ j ∈ range n, c j * F i j)
  simp only [hF i hi]; /-> ⊢ … = d i * (… - 2 * ∑ i_1 ∈ range n, c i_1 * ip (f i) (e i_1)) -/ ring
section
variable (t : ∀ i < m, Trial (f i)) (g : Fn)
include t
theorem gam_cb' (c) : gam ψ g (cb m f c) = ∑ i ∈ range m, c i * gam ψ g (f i) := by simp only [gam_comm ψ g, gam_cb t]
theorem lam_sub (c d : ℕ → ℝ) : gam ψ g (cb m f fun i => c i - d i) = gam ψ g (cb m f c) - gam ψ g (cb m f d) := by simp only [gam_cb' t, sub_mul, sum_sub_distrib]
theorem lam_add (c d : ℕ → ℝ) : gam ψ g (cb m f fun i => c i + d i) = gam ψ g (cb m f c) + gam ψ g (cb m f d) := by simp only [gam_cb' t, add_mul, sum_add_distrib]
theorem lam_mul (a : ℝ) (d : ℕ → ℝ) : gam ψ g (cb m f fun i => a * d i) = a * gam ψ g (cb m f d) := by simp only [gam_cb' t, mul_sum, mul_assoc]
theorem lam_sum (d : ℕ → ℕ → ℝ) : gam ψ g (cb m f fun i => ∑ l ∈ range K, d l i) = ∑ l ∈ range K, gam ψ g (cb m f (d l)) := by
  simp only [gam_cb' t, sum_mul]; /-> ⊢ ∑ x ∈ range m, ∑ i ∈ range K, d i x * gam ψ g (f x) = ∑ x ∈ range K, ∑ i ∈ range m, d x i * gam ψ g (f i) -/ exact sum_comm
end
theorem trr (tn : ∀ i < n, Trial (f i)) (t : ∀ i < m, Trial (f i)) (R L : ℕ → ℕ → ℝ) :
    ∑ j ∈ range n, ∑ i ∈ range m, (∑ r ∈ range K, R r j * L r i) * gam ψ (f j) (f i) = ∑ r ∈ range K, gam ψ (cb n f (R r)) (cb m f (L r)) := by
  simp only [gam_cb tn]; simp only [gam_cb' t, sum_mul, mul_sum]; rw [sum_comm_cycle]; /-> ⊢ ∑ z ∈ range K, ∑ x ∈ range n, ∑ y ∈ range m, R z x * L z y * gam ψ (f x) (f y) = ∑ x ∈ range K, ∑ x_1 ∈ range n, ∑ i ∈ range m, R x x_1 * (L x i * gam ψ (f x_1) (f i)) -/ sring
theorem cb_cut (h : n ≤ m) (c : ℕ → ℝ) : cb m f (fun i => if i < n then c i else 0) = cb n f c := by
  ext; /-> x✝ : Space  ⊢ cb m f (fun i => if i < n then c i else 0) x✝ = cb n f c x✝ -/ simp only [cb, ite_mul, zero_mul, cut h]
theorem liftN (S : St ψ) {U : Fn} {e : ℝ} {N : ℕ → ℕ → ℝ} (nm : n ≤ m) (t : ∀ i < m, Trial (f i)) (hU : Weight U)
    (h : ∀ u, Test u → e * ∫ y, u y^2 ≤ form₁ U u u + ∑ j ∈ range n, ∑ i ∈ range m, N j i * (ip (f j) u * ip (f i) u)) :
    18 * e ≤ ∑ i, ((∫ x, gradSqOf i ψ x) / 2 + ∫ x, U (x i) * ψ x^2) + ∑ j ∈ range n, ∑ i ∈ range m, N j i * gam ψ (f j) (f i) := by
  have c (g : ℕ → ℕ → ℝ) : ∑ j ∈ range m, ∑ i ∈ range m, (if j < n then N j i else 0) * g j i = ∑ j ∈ range n, ∑ i ∈ range m, N j i * g j i := by
    rw [← cut nm]; /-> ⊢ … = ∑ i ∈ range m, if i < n then ∑ i_1 ∈ range m, N i i_1 * g i i_1 else 0 -/ exact sc fun j _ => by split_ifs <;> simp
  have a := sum_le_sum (s := univ) fun i _ => lift₁ S.t i (t := range m) (M := fun j i => if j < n then N j i else 0) (e := e) hU (fun a ha => (t a (mem_range.1 ha)).weight) fun u hu => by rw [c]; /-> i : Fin 18;  x✝ : i ∈ univ;  u : Space → ℝ;  hu : Test u  ⊢ e * ∫ (y : Space), u y ^ 2 ≤ form₁ U u u + ∑ j ∈ range n, ∑ i ∈ range m, N j i * ((∫ (y : Space), f j y * u y) * ∫ (y : Space), f i y * u y) -/ exact h u hu
  --> a : ∑ i, e * ∫ (x : Config 18), ψ x ^ 2 ≤ ∑ i, (((∫ (x : Config 18), gradSqOf i ψ x) / 2 + ∫ (x : Config 18), U (x i) * ψ x ^ 2) + ∑ a ∈ range m, ∑ b ∈ range m, (if a < n then N a b else 0) * rdm₁ ψ i (f a) (f b))
  simp only [c, S.n] at a
  --> a : ∑ x, e * 1 ≤ ∑ x, (((∫ (x_1 : Config 18), gradSqOf x ψ x_1) / 2 + ∫ (x_1 : Config 18), U (x_1 x) * ψ x_1 ^ 2) + ∑ j ∈ range n, ∑ i ∈ range m, N j i * rdm₁ ψ x (f j) (f i))
  refine le_trans (by simp) (a.trans_eq ?_)
  --> ⊢ ∑ x, (((∫ (x_1 : Config 18), gradSqOf x ψ x_1) / 2 + ∫ (x_1 : Config 18), U (x_1 x) * ψ x_1 ^ 2) + ∑ j ∈ range n, ∑ i ∈ range m, N j i * rdm₁ ψ x (f j) (f i)) = …
  rw [sum_add_distrib]; congr 1; rw [sum_comm]; refine sc fun j hj => ?_
  --> j : ℕ;  hj : j < n
  --> ⊢ ∑ x, ∑ i ∈ range m, N j i * rdm₁ ψ x (f j) (f i) = ∑ i ∈ range m, N j i * gam ψ (f j) (f i)
  rw [sum_comm]; /-> ⊢ ∑ y ∈ range m, ∑ x, N j y * rdm₁ ψ x (f j) (f y) = ∑ i ∈ range m, N j i * gam ψ (f j) (f i) -/ exact sc fun i hi => by rw [gam_rdm S (t j (by omega)) (t i hi), mul_sum]
def VN : ℝ := ∑ a ∈ range 8, nZ a / nD a 8
def AA : (Config 18 → ℝ) → ℝ := mean (chargeSum nuclei fun y => 1 / ‖y - !₂[-4.3, -3.4, -1.1]‖)
theorem assemble (S : St ψ) {U g : Fn} {K : Space → Space → ℝ} {GH t : ℝ} (hU : Weight U) (hg : Trial g) (hK : ∀ i j, Slow fun x : Config 18 => K (x i) (x j))
    (sy : ∀ x y, K x y = K y x) (le : ∀ x y, x ≠ y → K x y ≤ 1/‖x-y‖ + 0.000001)
    (e : ∀ y, U y = g y - K y y / 2 - (∑ a ∈ range 8, nZ a / ‖y - pt (nR a)‖ + t / ‖y - pt (nR 8)‖)) :
    ∑ i, ((∫ x, gradSqOf i ψ x) / 2 + ∫ x, U (x i) * ψ x^2) + (∫ x : Config 18, (∑ i, ∑ j, K (x i) (x j) - 2 * ∑ i, g (x i) + GH) * ψ x^2) / 2
      + (nnr 8 - GH/2 - 0.000153 + t * VN) ≤ (molecule 18 9 nuclei).energy ψ + t * AA ψ := by
  have tp := S.t
  --> tp : Test ψ
  have w := (regular_molecule 18 9 nuclei).weight
  --> w : Weight (molecule 18 9 nuclei).potential
  have ea : AA ψ = ∫ x, (VN - ∑ i, 1/‖x i - pt (nR 8)‖) * ψ x^2 := by
    simp only [AA, mean, chargeSum, nuc_sum, VN, nD, ← npt, sqrt_sq (norm_nonneg _), mul_one_div]; /-> ⊢ ∫ (x : Fin 18 → Space), (∑ x ∈ range 8, nZ x / ‖pt (nR x) - !₂[-4.3, -3.4, -1.1]‖ - ∑ x_1, 1 / ‖x x_1 - !₂[-4.3, -3.4, -1.1]‖) * ψ x ^ 2 = ∫ (x : Config 18), (∑ x ∈ range 8, nZ x / ‖pt (nR x) - pt (nR 8)‖ - ∑ i, 1 / ‖x i - pt (nR 8)‖) * ψ x ^ 2 -/ rfl
  obtain ⟨Q, hQ, sQ⟩ : ∃ Q : Config 18 → ℝ, (∀ x, ∑ i, ∑ j, K (x i) (x j) - 2 * ∑ i, g (x i) + GH = Q x) ∧ Slow Q :=
    ⟨_, fun _ => rfl, ((Slow.sum _ fun i _ => .sum _ fun j _ => hK i j).sub (by fun_prop)).add (.const _)⟩
  have a : ∫ x, (∑ i, U (x i) * ψ x^2 + Q x * ψ x^2 / 2 + (nnr 8 - GH/2 - 0.000153 + t * VN) * ψ x^2) ≤
      ∫ x, ((molecule 18 9 nuclei).potential x * ψ x^2 + t * ((VN - ∑ i, 1/‖x i - pt (nR 8)‖) * ψ x^2)) := by
    refine integral_mono_ae (by fun_prop) (by fun_prop) ?_
    --> ⊢ (fun x => …) ≤ᵐ[volume] fun x => …
    filter_upwards [ae_distinct] with x hx
    --> x : Config 18;  hx : ∀ (i j : Fin 18), i ≠ j → x i ≠ x j
    --> ⊢ ∑ i, U (x i) * ψ x ^ 2 + Q x * ψ x ^ 2 / 2 + (nnr 8 - GH / 2 - 153e-6 + t * VN) * ψ x ^ 2 ≤ (molecule 18 9 nuclei).potential x * ψ x ^ 2 + t * ((VN - ∑ i, 1 / ‖x i - pt (nR 8)‖) * ψ x ^ 2)
    have b := sum_le_sum (s := univ) fun i _ => sum_le_sum (s := Iio i) fun j hj => le (x i) (x j) (hx i j (mem_Iio.1 hj).ne')
    --> b : ∑ i, ∑ i_1 < i, K (x i) (x i_1) ≤ ∑ i, ∑ i_1 < i, (1 / ‖x i - x i_1‖ + 1e-6)
    have c : ∑ i : Fin 18, ∑ _j ∈ Iio i, (0.000001:ℝ) = 0.000153 := by
      simp only [sum_const, Fin.card_Iio, nsmul_eq_mul]; /-> ⊢ ∑ x, ↑↑x * 1e-6 = 153e-6 -/ norm_num [Fin.sum_univ_succ]
    simp only [sum_add_distrib, c] at b
    --> b : ∑ i, ∑ i_1 < i, K (x i) (x i_1) ≤ ∑ x_1, ∑ x_2 < x_1, 1 / ‖x x_1 - x x_2‖ + 153e-6
    rw [← sum_mul, ← hQ, pairs _ fun i j => sy ..]
    --> ⊢ (∑ i, U (x i)) * ψ x ^ 2 + (2 * ∑ i, ∑ j < i, K (x i) (x j) + ∑ i, K (x i) (x i) - 2 * ∑ i, g (x i) + GH) * ψ x ^ 2 / 2 + … ≤ …
    simp only [molecule, coulomb, nuc_rep, nuc_sum, e, sum_sub_distrib, sum_add_distrib, ← sum_div, div_eq_mul_one_div t, ← mul_sum]
    --> ⊢ (∑ x_1, g (x x_1) - (∑ i, K (x i) (x i)) / 2 - (∑ x_1, ∑ a ∈ range 8, nZ a / ‖x x_1 - pt (nR a)‖ + t * ∑ i, 1 / ‖x i - pt (nR 8)‖)) * ψ x ^ 2 + (… - 2 * ∑ x_1, g (x x_1) + GH) * ψ x ^ 2 / 2 + … ≤ (∑ x_1, ∑ j < x_1, 1 / ‖x x_1 - x j‖ - ∑ x_1, ∑ a ∈ range 8, nZ a / ‖x x_1 - pt (nR a)‖ + nnr 8) * ψ x ^ 2 + …
    linarith [mul_le_mul_of_nonneg_right b (sq_nonneg (ψ x))]
  simp (disch := fun_prop) only [integral_add, integral_finsetSum, integral_const_mul, integral_div, S.n] at a
  --> a : (∑ i, ∫ (a : Config 18), U (a i) * ψ a ^ 2) + (∫ (a : Config 18), Q a * ψ a ^ 2) / 2 + (nnr 8 - GH / 2 - 153e-6 + t * VN) * 1 ≤ (∫ (a : Fin 18 → Space), (molecule 18 9 nuclei).potential a * ψ a ^ 2) + t * ∫ (a : Fin 18 → Space), (VN - ∑ i, 1 / ‖a i - pt (nR 8)‖) * ψ a ^ 2
  rw [energy_eq w tp.trial, ea]; simp only [hQ, sum_add_distrib, show ∀ i, (molecule 18 9 nuclei).mass i = 1 from fun _ => rfl, mul_one]; /-> ⊢ (∑ x, (∫ (x_1 : Config 18), gradSqOf x ψ x_1) / 2 + ∑ x, ∫ (x_1 : Config 18), U (x_1 x) * ψ x_1 ^ 2) + (∫ (x : Config 18), Q x * ψ x ^ 2) / 2 + (nnr 8 - GH / 2 - 153e-6 + t * VN) ≤ (∑ x, (∫ (x_1 : Config 18), gradSqOf x ψ x_1) / 2 + ∫ (x : Fin 18 → Space), (molecule 18 9 nuclei).potential x * ψ x ^ 2) + t * ∫ (x : Config 18), (VN - ∑ i, 1 / ‖x i - pt (nR 8)‖) * ψ x ^ 2 -/ linarith
end W
end
end

-- Module SideB
def SideB.Facts : Prop :=
  (((0 : ℕ) < Numerics.«b_N») ∧ (((Numerics.«b_N» + Numerics.«b_Nw») ≤ Numerics.«b_M») ∧ (((0 : ℕ) < Numerics.«b_Nk») ∧ (((0 : ℕ) < Numerics.«b_Nm») ∧ (((0 : ℝ) < Numerics.«b_Dl») ∧ ((0 : ℕ) < Numerics.«b_Ng»)))))) ∧
  (∀ «i» : ℕ, «i» < Numerics.«b_M» → ((0 : ℝ) < … (the rest restates the numerics in Lean)
section
open QM Finset Real Numerics
noncomputable section
namespace W
def b_Ph (i : ℕ) : Fn := gs (b_F i)
def b_Vv : Fn := cb b_Nv (fun k => gs (b_V k)) b_Vc
def b_Gh : Fn := cb b_Ny (fun j => gs (b_Fe j)) b_Y
def b_Kx (x y : Space) : ℝ := ∑ n ∈ range b_Nk, b_Kw n * (exp (-b_Be n * ‖x - pt (b_Cen (b_Kc n))‖^2) * exp (-b_Be n * ‖y - pt (b_Cen (b_Kc n))‖^2) * exp (-b_Ta n * ‖x-y‖^2))
def b_U (y : Space) : ℝ := b_Gh y - b_Kx y y / 2 - ∑ a ∈ range b_NC, b_Zt a / ‖y - pt (b_Cen a)‖
def b_Ew (n : ℕ) : Space ⊕ ℕ → ℝ := Sum.elim (fun x => exp (-b_Be n * ‖x - pt (b_Cen (b_Kc n))‖^2)) fun f => if n = b_Fb f then b_Fs f else 0
def b_Ex : Space ⊕ ℕ → Space := Sum.elim id fun f => pt (b_Fp f)
def b_KK (a b : Space ⊕ ℕ) : ℝ := ∑ n ∈ range b_Nk, b_Kw n * (b_Ew n a * b_Ew n b * exp (-b_Ta n * ‖b_Ex a - b_Ex b‖^2))
def b_Xi (m : ℕ) : Fn := cb b_N b_Ph (b_XD m)
def b_Ho (o : ℕ) : Fn := cb b_N b_Ph (b_HD o)
def b_Gm (m : ℕ) : Fn := cb b_Nf (fun j => gs (b_Fe (b_Fi (m/b_Nm) j))) (b_C m)
def b_Ee (t o j : ℕ) : Fn := cb (b_Pn t) (fun p => gs (b_PG o j p)) (b_PC t o j)
variable (H : SideB.Facts)
include H
theorem b_T_nm : b_N ≤ b_M := by have := H.1.2.1; /-> this : b_N + b_Nw ≤ b_M -/ omega
theorem b_T_ph : ∀ i < b_M, Trial (b_Ph i) := fun i hi => tg (H.2.1 i hi)
theorem b_T_pn : ∀ i < b_N, Trial (b_Ph i) := fun i hi => b_T_ph H i (hi.trans_le (b_T_nm H))
theorem b_T_S : ∀ i < b_M, ∀ j < b_M, b_S i j = ip (b_Ph i) (b_Ph j) := fun i hi j hj => (ip_gs (H.2.1 i hi) (H.2.1 j hj)).symm
theorem b_T_Sn : ∀ i < b_N, ∀ j < b_N, b_S i j = ip (b_Ph i) (b_Ph j) := fun i hi j hj => b_T_S H i (hi.trans_le (b_T_nm H)) j (hj.trans_le (b_T_nm H))
theorem b_T_Vp : ∀ k < b_Nv, 0 < b_V k 0 := H.2.2.1
theorem b_T_v : Trial b_Vv := tcb (fun k hk => tg (b_T_Vp H k hk)) _
theorem b_T_grid (s) (hs : s < b_Nb+2) (x) : b_Gb s ≤ ∑ k ∈ range (b_Gn s), b_Gc s k * gs (b_Gg s k) x := by
  obtain ⟨a,b,c,d,e⟩ := H.2.2.2.2.2.2.2.2.2.2.2.2.2.1 s hs
  --> a : 0 < b_Gt s;  b : b_Gt s ≤ b_Nt;  c : ∀ k < b_Gn s, 0 ≤ b_Gg s k 0
  --> d : ∀ k < b_Gn s, ∀ d < 3, b_Lo s 0 d + 900 ≤ b_Gg s k (d + 1) ∧ b_Gg s k (d + 1) + 900 ≤ b_Hi s 0 d
  --> e : b_Gb s ≤ ∑ k ∈ range (b_Gn s), min 0 (b_Gc s k) * rexp (-b_Gg s k 0 * 810000)
  by_cases hx : ∀ d : Fin 3, b_Lo s 0 d ≤ x d ∧ x d ≤ b_Hi s 0 d
  swap; /-> hx : ¬∀ (d : Fin 3), b_Lo s 0 ↑d ≤ x.ofLp d ∧ x.ofLp d ≤ b_Hi s 0 ↑d -/ exact outside c d e x hx
  --> hx : ∀ (d : Fin 3), b_Lo s 0 ↑d ≤ x.ofLp d ∧ x.ofLp d ≤ b_Hi s 0 ↑d
  refine tree (P := fun x => b_Gb s ≤ ∑ k ∈ range (b_Gn s), b_Gc s k * gs (b_Gg s k) x) (lo := b_Lo s) (hi := b_Hi s) (ch := b_Ch s) (ax := b_Ax s) (fun q hq h0 => ?_) (H.2.2.2.2.2.2.2.2.2.2.2.2.2.2.1 s hs) 0 a x hx
  --> q : ℕ;  hq : q < b_Gt s;  h0 : b_Ch s q = 0
  --> ⊢ ∀ (x : Space), (∀ (d : Fin 3), b_Lo s q ↑d ≤ x.ofLp d ∧ x.ofLp d ≤ b_Hi s q ↑d) → …
  have l := ((H.2.2.2.2.2.2.2.2.2.2.2.2.2.2.2.1 q (by omega) s hs).resolve_left (by omega)).resolve_left (by omega)
  --> l : b_Leaf s q ≤ 0
  exact box (n := b_Gd s q) (fun _ => Nat.succ_pos _) c (max3 l)
theorem b_T_rough {u : Fn} (hu : Trial u) : (b_Dl - b_K0) * ip u u - ∑ k ∈ range b_Nw, b_Wc k * b_F (b_N+k) 0 * pw (b_F (b_N+k) 0/π) * ip (b_Ph (b_N+k)) u^2 ≤ b_Th * TT u u + ip (fun x => b_Vv x * u x) u := by
  refine rough (F := fun k => b_F (b_N+k)) (b_T_v H) (fun i hi => H.2.1 _ (by have := H.1.2.1; omega)) H.2.2.2.2.1 (fun x => ?_) (fun x => ?_) hu
  --> x : Space  ⊢ ∑ i ∈ range b_Nw, b_Wc i * gs (b_F (b_N + i)) x ≤ b_Th
  · have := b_T_grid H 0 (by omega) x
    --> this : b_Gb 0 ≤ ∑ k ∈ range (b_Gn 0), b_Gc 0 k * gs (b_Gg 0 k) x
    unfold b_Gg at this; /-> this : b_Gb 0 ≤ ∑ k ∈ range (b_Gn 0), b_Gc 0 k * gs (fun d => if 0 = 0 then b_F (b_N + k) d else if 0 = 1 then if k < b_Nw then b_F (b_N + k) d else b_V (k - b_Nw) d else b_Om k d) x -/ simpa [b_Gb, b_Gn, b_Gc] using this
  --> x : Space  ⊢ b_Dl - b_K0 ≤ ∑ i ∈ range b_Nw, b_Wc i * b_F (b_N + i) 0 * gs (b_F (b_N + i)) x + b_Vv x
  · refine (b_T_grid H 1 (by omega) x).trans_eq ?_
    --> ⊢ ∑ k ∈ range (b_Gn 1), b_Gc 1 k * gs (b_Gg 1 k) x = …
    rw [show b_Gn 1 = b_Nw+b_Nv from rfl, sum_range_add]; unfold b_Gg
    --> ⊢ ∑ x_1 ∈ range b_Nw, b_Gc 1 x_1 * gs (fun d => if 1 = 0 then b_F (b_N + x_1) d else if 1 = 1 then if x_1 < b_Nw then b_F (b_N + x_1) d else b_V (x_1 - b_Nw) d else b_Om x_1 d) x + ∑ x_1 ∈ range b_Nv, b_Gc 1 (b_Nw + x_1) * gs (fun d => if 1 = 0 then b_F (b_N + (b_Nw + x_1)) d else if 1 = 1 then if b_Nw + x_1 < b_Nw then b_F (b_N + (b_Nw + x_1)) d else b_V (b_Nw + x_1 - b_Nw) d else b_Om (b_Nw + x_1) d) x = …
    congr 1 <;> exact sc fun k hk => by simp [b_Gc, hk]
theorem b_T_one {u : Fn} (hu : Trial u) : 0 ≤ b_Ka * TT u u + ip (fun y => b_Vv y * u y) u + b_K0 * ip u u + ∑ j ∈ range b_N, ∑ i ∈ range b_M, b_NN j i * (ip (b_Ph j) u * ip (b_Ph i) u) := by
  have nm := b_T_nm H
  --> nm : b_N ≤ b_M
  have t := b_T_ph H
  --> t : ∀ i < b_M, Trial (b_Ph i)
  have tn := b_T_pn H
  --> tn : ∀ i < b_N, Trial (b_Ph i)
  have p := H.2.1
  --> p : ∀ i < b_M, 0 < b_F i 0
  have pn i (hi : i < b_N) := p i (by omega)
  --> pn : ∀ i < b_N, 0 < b_F i 0
  have pv := b_T_Vp H
  --> pv : ∀ k < b_Nv, 0 < b_V k 0
  have hT : ∀ i < b_N, ∀ j < b_N, b_Kin i j = TT (b_Ph i) (b_Ph j) := fun i hi j hj => (TT_gs (pn i hi) (pn j hj)).symm
  obtain ⟨c, w, hw, rfl, o⟩ := tsplit H.2.2.2.2.2.2.2.2.2.2.2.2.2.2.2.2.2.1 tn hu
  --> c : ℕ → ℝ;  w : Space → ℝ;  hw : Trial w
  --> o : ∀ (d : ℕ → ℝ), TT (cb b_N b_Ph d) w = -b_Sg * ip (cb b_N b_Ph d) w
  --> hu : Trial fun y => w y + 1 * cb b_N b_Ph c y  ⊢ (long)
  have tb := tcb tn c
  --> tb : Trial (cb b_N b_Ph c)  ⊢ (long)
  obtain ⟨y, hy, hq⟩ := perp (F := b_F) (L := b_L) (S := b_S2) (T := b_T2) (q := b_Q) (Gt := b_GT) (ep := fun i => |0.00000001 * REP (b_F i) (b_F i) / (2*π)|) nm p hw o (fun i hi j hj => by rw [b_S2, b_T_S H i hi j hj]; rfl) (fun i hi j hj => by rw [b_T2, hT i hi j hj, b_T_Sn H i hi j hj]; rfl) (fun _ _ => rfl) H.2.2.2.2.2.2.2.2.2.2.2.2.2.2.2.2.2.2.1
    (fun i hi j hj => symfill (f := b_GTh) (M := fun i j => REP (b_F i) (b_F j) / (2*π) + (if i = j then |0.00000001 * REP (b_F i) (b_F i) / (2*π)| else 0) - ∑ a ∈ range b_N, b_Q i a * b_Q j a)
      (fun i _ j _ h => by rw [b_GTh, if_pos h]; rfl) (fun i j => by
        --> i✝ : ℕ;  hi : i✝ < b_M;  j✝ : ℕ;  hj : j✝ < b_M;  i j : ℕ
        --> ⊢ (REP (b_F i) (b_F j) / (2 * π) + if i = j then |1e-8 * REP (b_F i) (b_F i) / (2 * π)| else 0) - ∑ a ∈ range b_N, b_Q i a * b_Q j a = (REP (b_F j) (b_F i) / (2 * π) + if j = i then |1e-8 * REP (b_F j) (b_F j) / (2 * π)| else 0) - ∑ a ∈ range b_N, b_Q j a * b_Q i a
        by_cases e : i = j
        --> e : i = j
        · rw [e]
        --> e : ¬i = j
        · rw [if_neg e, if_neg (Ne.symm e), REP_comm]; congr 1; sring) hi hj) (fun _ => abs_nonneg _)
  --> y : ℕ → ℝ;  hy : ∀ j < b_M, ip (gs (b_F j)) w = lin b_M b_GT y j;  hq : quad b_M b_GT y ≤ TT w w
  --> ⊢ (long)
  replace hy : ∀ j < b_M, ip (b_Ph j) w = lin b_M b_GT y j := hy
  have l := locl (V := b_VF) (C := b_Cf) (V2 := b_V2) H.1.2.2.2.2.1 nm t (b_T_v H) hw c (b_T_S H) (fun a ha j hj => by
    --> a : ℕ;  ha : a < b_N;  j : ℕ;  hj : j < b_M  ⊢ b_VF a j = ip (fun y => b_Vv y * b_Ph a y) (b_Ph j)
    simp only [mul_comm (b_Vv _)]
    --> ⊢ b_VF a j = ip (fun y => b_Ph a y * b_Vv y) (b_Ph j)
    rw [b_Vv, b_Ph, gs_cb (pn a ha) pv, ip_cb (fun k hk => tg (PRp (pn a ha) (pv k hk))) (t j hj)]
    --> ⊢ b_VF a j = ∑ i ∈ range b_Nv, b_Vc i * KK (b_F a) (b_V i) * ip (gs (PR (b_F a) (b_V i))) (b_Ph j)
    exact sc fun k hk => by rw [b_Ph, ip_gs (PRp (pn a ha) (pv k hk)) (p j hj)]; rfl) (by
    --> ⊢ (ip (fun y => b_Vv y * cb b_N b_Ph c y) fun y => b_Vv y * cb b_N b_Ph c y) ≤ quad b_N b_V2 c
    refine (v2_le b_Mk pv tn c).trans_eq (quad_congr (fun i hi j hj => Eq.symm ?_) c)
    --> i : ℕ;  hi : i < b_N;  j : ℕ;  hj : j < b_N
    --> ⊢ b_V2 i j = ∑ k ∈ range b_Nv, ∑ l ∈ range (k + 1), if b_Mk k l = 0 then max 0 (two k l * b_Vc k * b_Vc l * KK (b_V k) (b_V l)) * ip (b_Ph i) (b_Ph j) else two k l * b_Vc k * b_Vc l * KK (b_V k) (b_V l) * ip (gs (PR (b_V k) (b_V l))) fun y => b_Ph i y * b_Ph j y
    revert i j; refine symfill' (f := b_V2h) (fun i hi j hj h => ?_) (fun i j => by simp only [ip_comm (b_Ph i), mul_comm (b_Ph i _)])
    --> h : j ≤ i  ⊢ b_V2h i j = …
    rw [b_V2h, if_pos h, b_Qe, b_QS]; simp only [sum_mul, mul_sum, ← sum_add_distrib]
    --> ⊢ ∑ x ∈ range b_Nv, ∑ x_1 ∈ range (x + 1), ((if b_Mk x x_1 = 0 then max 0 (b_QC x x_1) else 0) * b_S i j + kk (b_F i 0) (b_F i 1) (b_F i 2) (b_F i 3) (b_F j 0) (b_F j 1) (b_F j 2) (b_F j 3) * if b_Mk x x_1 = 0 then 0 else b_QA (b_Pc i j) x x_1 * rexp (b_QB (b_Pc i j) x x_1 * ds (b_QG x x_1 1 - b_BP i j 1) (b_QG x x_1 2 - b_BP i j 2) (b_QG x x_1 3 - b_BP i j 3))) = …
    refine sc fun k hk => sc fun l hl => ?_
    --> k : ℕ;  hk : k < b_Nv;  l : ℕ;  hl : l < k + 1
    --> ⊢ ((if b_Mk k l = 0 then max 0 (b_QC k l) else 0) * b_S i j + … * if b_Mk k l = 0 then 0 else b_QA (b_Pc i j) k l * rexp (b_QB (b_Pc i j) k l * ds (b_QG k l 1 - b_BP i j 1) (b_QG k l 2 - b_BP i j 2) (b_QG k l 3 - b_BP i j 3))) = …
    split_ifs with e
    --> e : b_Mk k l = 0  ⊢ max 0 (b_QC k l) * b_S i j + … * 0 = …
    · rw [b_T_Sn H i hi j hj, mul_zero, add_zero]; /-> ⊢ max 0 (b_QC k l) * ip (b_Ph i) (b_Ph j) = … -/ rfl
    --> e : ¬b_Mk k l = 0  ⊢ 0 * b_S i j + … * (b_QA (b_Pc i j) k l * …) = …
    rw [ip_comm]; simp only [b_Ph, gs_mul (pn i hi) (pn j hj)]
    --> ⊢ … = … * ip (fun y => KK (b_F i) (b_F j) * gs (PR (b_F i) (b_F j)) y) (gs (PR (b_V k) (b_V l)))
    rw [ip_smul, ip_comm, ip_gs (PRp (pv k hk) (pv l (by omega))) (PRp (pn i hi) (pn j hj)), b_QA, b_QB, if_neg e, if_neg e, H.2.2.2.2.2.2.2.2.2.2.2.2.2.2.2.2.2.2.2.1 i hi j hj, zero_mul, zero_add, mul_assoc (b_QC k l), mul_left_comm]
    --> ⊢ b_QC k l * (… * (pw (π / (b_QG k l 0 + (b_F i 0 + b_F j 0))) * rexp (-(b_QG k l 0 * (b_F i 0 + b_F j 0) / (b_QG k l 0 + (b_F i 0 + b_F j 0))) * …))) = … * (KK (b_F i) (b_F j) * OV (PR (b_V k) (b_V l)) (PR (b_F i) (b_F j)))
    rfl)
  --> l : quad b_N b_VF c + 2 * ∑ j ∈ range b_M, lin b_N b_Cf c j * ip (b_Ph j) w - b_Dl * ip w w + ip (fun y => b_Vv y * w y) w - b_Dl⁻¹ * (quad b_N b_V2 c + ∑ j ∈ range b_M, lin b_N b_Cf c j * lin b_N (fun b j => ∑ i ∈ range b_M, b_Cf b i * b_S j i - 2 * b_VF b j) c j) ≤ ip (fun y => b_Vv y * (w y + 1 * cb b_N b_Ph c y)) fun y => w y + 1 * cb b_N b_Ph c y
  --> ⊢ (long)
  have r := b_T_rough H hw
  --> r : (b_Dl - b_K0) * ip w w - ∑ k ∈ range b_Nw, b_Wc k * b_F (b_N + k) 0 * pw (b_F (b_N + k) 0 / π) * ip (b_Ph (b_N + k)) w ^ 2 ≤ b_Th * TT w w + ip (fun x => b_Vv x * w x) w
  --> ⊢ (long)
  have b := blocks (A := b_GT) (B := b_S) (Wm := b_Wm) (N := b_NN) (Y := b_YY) (X := b_XX) (H := b_HH) (fun _ _ => rfl) H.2.2.2.2.2.2.2.2.2.2.2.2.2.2.2.2.2.2.2.2.1 y c
  --> b : 0 ≤ quad b_M b_YY y + ∑ b ∈ range b_N, lin b_M b_XX y b * c b + quad b_N b_HH c + ∑ j ∈ range b_N, ∑ i ∈ range b_M, b_NN j i * ((lin b_M b_GT y j + lin b_N b_S c j) * (lin b_M b_GT y i + lin b_N b_S c i))
  --> ⊢ (long)
  have e0 j (hj : j < b_M) : lin b_M b_GT y j + lin b_N b_S c j = ip (b_Ph j) fun y => w y + 1 * cb b_N b_Ph c y := by
    rw [ip_comm, ip_add hw tb (t j hj), ip_comm, hy j hj, one_mul, ip_cb tn (t j hj)]; congr 1
    --> ⊢ lin b_N b_S c j = ∑ i ∈ range b_N, c i * ip (b_Ph i) (b_Ph j)
    exact sc fun i hi => by rw [b_T_S H i (by omega) j hj]
  rw [sc (n := b_N) (f := fun j => ∑ i ∈ range b_M, b_NN j i * _) fun j hj => sc fun i hi => by rw [e0 j (by omega), e0 i hi]] at b
  --> b : 0 ≤ … + ∑ i ∈ range b_N, ∑ i_1 ∈ range b_M, b_NN i i_1 * ((ip (b_Ph i) fun y => w y + 1 * cb b_N b_Ph c y) * ip (b_Ph i_1) fun y => w y + 1 * cb b_N b_Ph c y)
  --> ⊢ (long)
  have e1 : quad b_M b_YY y = (b_Ka - b_Th) * quad b_M b_GT y - ∑ k ∈ range b_Nw, b_Wc k * b_F (b_N+k) 0 * pw (b_F (b_N+k) 0/π) * ip (b_Ph (b_N+k)) w^2 := by
    rw [quad_congr (A := b_YY) (B := fun i j => (b_Ka-b_Th) * b_GT i j - ∑ k ∈ range b_Nw, b_GF i k * b_GT j (b_N+k)) (symfill' (f := b_YYh) (fun i _ j _ h => if_pos h) fun i j => by
      --> i j : ℕ
      --> ⊢ (b_Ka - b_Th) * b_GT i j - ∑ k ∈ range b_Nw, b_GF i k * b_GT j (b_N + k) = (b_Ka - b_Th) * b_GT j i - ∑ k ∈ range b_Nw, b_GF j k * b_GT i (b_N + k)
      rw [show b_GT i j = b_GT j i from ite_sym b_GTh i j]; congr 1; unfold b_GF; sring), quad_sub, quad_mul, quad_gram]
    --> ⊢ (b_Ka - b_Th) * quad b_M b_GT y - ∑ j ∈ range b_Nw, lin b_M b_GF y j * lin b_M (fun j k => b_GT j (b_N + k)) y j = …
    congr 1; refine sc fun k hk => ?_
    --> k : ℕ;  hk : k < b_Nw  ⊢ lin b_M b_GF y k * lin b_M (fun j k => b_GT j (b_N + k)) y k = …
    rw [hy _ (by have := H.1.2.1; omega), sq, ← mul_assoc]; congr 1
    --> ⊢ lin b_M b_GF y k = b_Wc k * b_F (b_N + k) 0 * pw (b_F (b_N + k) 0 / π) * lin b_M b_GT y (b_N + k)
    simp only [lin, b_GF, mul_sum]; /-> ⊢ ∑ i ∈ range b_M, y i * (b_GT i (b_N + k) * (b_Wc k * b_F (b_N + k) 0 * pw (b_F (b_N + k) 0 / π))) = ∑ i ∈ range b_M, … * (y i * b_GT i (b_N + k)) -/ sring
  have e2 : ∑ b ∈ range b_N, lin b_M b_XX y b * c b = 2 * ∑ j ∈ range b_M, lin b_N b_Cf c j * ip (b_Ph j) w + 2*(b_K0-b_Ka*b_Sg)*ip (cb b_N b_Ph c) w := by
    rw [lin_dot b_N b_M, ip_cb tn hw, mul_sum, mul_sum, ← sum_add_distrib]; refine sc fun b hb => ?_
    --> b : ℕ;  hb : b < b_N
    --> ⊢ lin b_M b_XX y b * c b = 2 * (c b * ∑ j ∈ range b_M, b_Cf b j * ip (b_Ph j) w) + 2 * (b_K0 - b_Ka * b_Sg) * (c b * ip (b_Ph b) w)
    rw [hy b (by omega), sc (g := fun j => lin b_M b_GT y j * b_Cf b j) fun j hj => by rw [hy j hj, mul_comm], lin_dot]
    --> ⊢ lin b_M b_XX y b * c b = 2 * (c b * ∑ i ∈ range b_M, y i * ∑ j ∈ range b_M, b_GT i j * b_Cf b j) + 2 * (b_K0 - b_Ka * b_Sg) * (c b * lin b_M b_GT y b)
    simp only [lin]; rw [sum_mul, mul_sum, mul_sum, mul_sum, mul_sum, ← sum_add_distrib]
    --> ⊢ ∑ i ∈ range b_M, y i * b_XX i b * c b = ∑ x ∈ range b_M, (2 * (c b * (y x * ∑ j ∈ range b_M, b_GT x j * b_Cf b j)) + 2 * (b_K0 - b_Ka * b_Sg) * (c b * (y x * b_GT x b)))
    exact sc fun i _ => by rw [b_XX]; /-> i : ℕ;  x✝ : i < b_M  ⊢ y i * (2 * ∑ j ∈ range b_M, b_GT i j * b_Cf b j + 2 * (b_K0 - b_Ka * b_Sg) * b_GT i b) * c b = 2 * (c b * (y i * ∑ j ∈ range b_M, b_GT i j * b_Cf b j)) + 2 * (b_K0 - b_Ka * b_Sg) * (c b * (y i * b_GT i b)) -/ ring
  have e3 : quad b_N b_HH c = b_Ka * TT (cb b_N b_Ph c) (cb b_N b_Ph c) + b_K0 * ip (cb b_N b_Ph c) (cb b_N b_Ph c) + quad b_N b_VF c - b_Dl⁻¹ * (quad b_N b_V2 c + ∑ j ∈ range b_M, lin b_N b_Cf c j * lin b_N b_CS c j) := by
    unfold b_HH; simp only [quad_add, quad_sub, quad_mul, quad_gram]
    --> ⊢ b_Ka * quad b_N b_Kin c + b_K0 * quad b_N b_S c + quad b_N b_VF c - 1 / b_Dl * … = b_Ka * TT (cb b_N b_Ph c) (cb b_N b_Ph c) + b_K0 * ip (cb b_N b_Ph c) (cb b_N b_Ph c) + quad b_N b_VF c - b_Dl⁻¹ * (quad b_N b_V2 c + ∑ j ∈ range b_M, lin b_N b_Cf c j * lin b_N b_CS c j)
    rw [TT_quad tn, ip_quad tn, quad_congr hT, quad_congr (b_T_Sn H), one_div]
  unfold b_CS at e3
  --> e3 : quad b_N b_HH c = … - b_Dl⁻¹ * (quad b_N b_V2 c + ∑ j ∈ range b_M, lin b_N b_Cf c j * lin b_N (fun b j => ∑ i ∈ range b_M, b_Cf b i * b_S j i - 2 * b_VF b j) c j)
  --> ⊢ (long)
  rw [TT_sq hw tb, ip_sq hw tb, o]
  linarith [mul_le_mul_of_nonneg_left hq H.2.2.2.2.2.2.2.2.2.2.2.2.1]
theorem b_T_fb (f) : b_Fb f < b_Nk := Nat.mod_lt _ H.1.2.2.1
theorem b_T_fe (f) : 0 < b_Fe f 0 := add_pos_of_pos_of_nonneg (H.2.2.2.2.2.2.2.2.2.1 _ (b_T_fb H f)).1 (H.2.2.2.2.2.2.2.2.2.1 _ (b_T_fb H f)).2.1
theorem b_T_gh : Trial b_Gh := tcb (fun j _ => tg (b_T_fe H j)) _
theorem b_T_mid (x y : Space) : b_Kx x y = ∑ n ∈ range b_Nk, exp (-b_Bt (b_Kb n) * ‖x-y‖^2) * (b_Kw n * gs (b_Om n) ((1/2:ℝ) • (x+y))) := by
  refine sc fun n _ => ?_
  --> n : ℕ;  x✝ : n < b_Nk
  --> ⊢ b_Kw n * (rexp (-b_Be n * ‖x - pt (b_Cen (b_Kc n))‖ ^ 2) * rexp (-b_Be n * ‖y - pt (b_Cen (b_Kc n))‖ ^ 2) * rexp (-b_Ta n * ‖x - y‖ ^ 2)) = …
  rw [mul_left_comm (rexp _)]; simp only [gs, ← exp_add, ns]; congr 2; simp [pt, b_Om, b_Ta]; ring
theorem b_T_kle (x y : Space) (h : x ≠ y) : b_Kx x y ≤ 1/‖x-y‖ + 0.000001 := by
  have p := norm_sub_pos_iff.2 h
  --> p : 0 < ‖x - y‖
  have a := Minorant.le (g := b_Me) ((minorant_poles 0 1 (by simp)).add (.sum fun j hj => minorant_gaussian (-b_Bw j) (H.2.2.2.1 j hj))) H.2.2.2.2.2.2.2.2.2.2.1 H.1.2.2.2.2.2 H.2.2.2.2.2.2.2.1.1.ge p (H.2.2.2.2.2.2.2.1.1.trans_le p.le) (.inl H.2.2.2.2.2.2.2.1.2)
  --> a : -1e-6 ≤ 0 / ‖x - y‖ ^ 2 + 1 / ‖x - y‖ + ∑ j ∈ range b_Nb, -b_Bw j * rexp (-b_Bt j * ‖x - y‖ ^ 2)
  have : b_Kx x y ≤ ∑ b ∈ range b_Nb, b_Bw b * exp (-b_Bt b * ‖x-y‖^2) := by
    rw [b_T_mid H, ← fiber (o := b_Kb) (K := b_Nb) fun n hn => (H.2.2.2.2.2.2.2.2.2.1 n hn).2.2.2]
    --> ⊢ (∑ a ∈ range b_Nb, ∑ j ∈ range b_Nk, if b_Kb j = a then rexp (-b_Bt (b_Kb j) * ‖x - y‖ ^ 2) * (b_Kw j * gs (b_Om j) ((1 / 2) • (x + y))) else 0) ≤ …
    refine sl fun b hb => ?_
    --> b : ℕ;  hb : b < b_Nb  ⊢ (∑ j ∈ range b_Nk, if b_Kb j = b then … else 0) ≤ …
    have g := mul_le_mul_of_nonneg_right (neg_le_neg (b_T_grid H (b+2) (by omega) ((1/2:ℝ) • (x+y)))) (exp_pos (-b_Bt b * ‖x-y‖^2)).le
    --> g : (-∑ k ∈ range (b_Gn (b + 2)), b_Gc (b + 2) k * gs (b_Gg (b + 2) k) ((1 / 2) • (x + y))) * rexp (-b_Bt b * ‖x - y‖ ^ 2) ≤ -b_Gb (b + 2) * rexp (-b_Bt b * ‖x - y‖ ^ 2)
    rw [show -b_Gb (b+2) = b_Bw b by simp [b_Gb], show b_Gn (b+2) = b_Nk by simp [b_Gn], ← sum_neg_distrib, sum_mul] at g
    --> g : ∑ i ∈ range b_Nk, -(b_Gc (b + 2) i * gs (b_Gg (b + 2) i) ((1 / 2) • (x + y))) * rexp (-b_Bt b * ‖x - y‖ ^ 2) ≤ b_Bw b * rexp (-b_Bt b * ‖x - y‖ ^ 2)
    refine le_trans (sl fun n _ => le_of_eq ?_) g
    --> n : ℕ;  x✝ : n < b_Nk
    --> ⊢ (if b_Kb n = b then rexp (-b_Bt (b_Kb n) * ‖x - y‖ ^ 2) * (b_Kw n * gs (b_Om n) ((1 / 2) • (x + y))) else 0) = -(b_Gc (b + 2) n * gs (b_Gg (b + 2) n) ((1 / 2) • (x + y))) * rexp (-b_Bt b * ‖x - y‖ ^ 2)
    unfold b_Gg; by_cases e : b_Kb n = b <;> simp [b_Gc, e]; /-> e : b_Kb n = b  ⊢ rexp (-(b_Bt b * ‖x - y‖ ^ 2)) * (b_Kw n * gs (b_Om n) (2⁻¹ • x + 2⁻¹ • y)) = b_Kw n * gs (fun d => b_Om n d) (2⁻¹ • x + 2⁻¹ • y) * rexp (-(b_Bt b * ‖x - y‖ ^ 2)) -/ ring
  simp only [neg_mul, sum_neg_distrib, zero_div] at a this; /-> a : -1e-6 ≤ 0 + 1 / ‖x - y‖ + -∑ x_1 ∈ range b_Nb, b_Bw x_1 * rexp (-(b_Bt x_1 * ‖x - y‖ ^ 2));  this : b_Kx x y ≤ ∑ x_1 ∈ range b_Nb, b_Bw x_1 * rexp (-(b_Bt x_1 * ‖x - y‖ ^ 2)) -/ linarith
theorem b_T_rad (y : Space) (hy : ∀ a, y ≠ pt (b_Cen a)) : b_Vv y + (b_K0 + b_E) ≤ b_U y + ∑ a ∈ range b_NC, b_Ep a * (1/‖y - pt (b_Cen a)‖^2) := by
  have p a := norm_sub_pos_iff.2 (hy a)
  --> p : ∀ (a : ℕ), 0 < ‖y - pt (b_Cen a)‖
  have k := sl fun a (ha : a < b_NC) => Minorant.le (g := b_Me) ((((minorant_poles (b_Ep a) (-b_Zt a) (by simpa using H.2.2.2.2.2.2.2.2.1 a ha)).add
    (mown b_Ny b_Hc a b_Y (b_Fe · 0) fun j _ => (b_T_fe H j).le)).add (mown b_Nk b_Kc a (fun j => -b_Kw j/2) (b_Om · 0) fun j hj => mul_nonneg zero_le_two (H.2.2.2.2.2.2.2.2.2.1 j hj).2.1)).add
    (mown b_Nv b_Vo a (fun j => -b_Vc j) (b_V · 0) fun j hj => (b_T_Vp H j hj).le)) (H.2.2.2.2.2.2.2.2.2.2.2.1 a ha) H.1.2.2.2.2.2 H.2.2.2.2.2.2.2.1.1.ge (p a) (H.2.2.2.2.2.2.2.1.1.trans_le (p a).le) (.inl H.2.2.2.2.2.2.2.1.2)
  --> k : ∑ i ∈ range b_NC, b_Rc i ≤ ∑ i ∈ range b_NC, (((b_Ep i / ‖y - pt (b_Cen i)‖ ^ 2 + -b_Zt i / ‖y - pt (b_Cen i)‖ + ∑ j ∈ range b_Ny, if b_Hc j = i then b_Y j * rexp (-b_Fe j 0 * ‖y - pt (b_Cen i)‖ ^ 2) else 0) + ∑ j ∈ range b_Nk, if b_Kc j = i then -b_Kw j / 2 * rexp (-b_Om j 0 * ‖y - pt (b_Cen i)‖ ^ 2) else 0) + ∑ j ∈ range b_Nv, if b_Vo j = i then -b_Vc j * rexp (-b_V j 0 * ‖y - pt (b_Cen i)‖ ^ 2) else 0)
  have n0 : 0 < b_NC := by unfold b_NC; /-> ⊢ 0 < 9 + b_Nc -/ omega
  simp only [sum_add_distrib] at k
  rw [fown (g := b_Fe) (cen := b_Cen) (o := b_Hc) (fun _ => Nat.mod_lt _ n0) (fun j hj => by simp [pt, b_Fe, hj]),
    fown (g := b_Om) (cen := b_Cen) (o := b_Kc) (fun _ => Nat.mod_lt _ n0) (fun j hj => rfl), fown (g := b_V) (cen := b_Cen) (o := b_Vo) (fun _ => Nat.mod_lt _ n0) (fun j hj => rfl)] at k
  --> k : ∑ i ∈ range b_NC, b_Rc i ≤ ∑ x ∈ range b_NC, b_Ep x / ‖y - pt (b_Cen x)‖ ^ 2 + ∑ x ∈ range b_NC, -b_Zt x / ‖y - pt (b_Cen x)‖ + ∑ j ∈ range b_Ny, b_Y j * gs (b_Fe j) y + ∑ j ∈ range b_Nk, -b_Kw j / 2 * gs (b_Om j) y + ∑ j ∈ range b_Nv, -b_Vc j * gs (b_V j) y
  rw [b_U, b_T_mid H, show (1/2:ℝ) • (y+y) = y by module]
  --> ⊢ b_Vv y + (b_K0 + b_E) ≤ b_Gh y - (∑ n ∈ range b_Nk, rexp (-b_Bt (b_Kb n) * ‖y - y‖ ^ 2) * (b_Kw n * gs (b_Om n) y)) / 2 - ∑ a ∈ range b_NC, b_Zt a / ‖y - pt (b_Cen a)‖ + …
  simp only [neg_div, neg_mul, sum_neg_distrib, div_mul_eq_mul_div, ← sum_div] at k
  --> k : ∑ i ∈ range b_NC, b_Rc i ≤ … + -∑ x ∈ range b_NC, b_Zt x / ‖y - pt (b_Cen x)‖ + … + -((∑ i ∈ range b_Nk, b_Kw i * gs (b_Om i) y) / 2) + -∑ x ∈ range b_Nv, b_Vc x * gs (b_V x) y
  simp only [mul_one_div]
  --> ⊢ b_Vv y + (b_K0 + b_E) ≤ … + ∑ x ∈ range b_NC, b_Ep x / ‖y - pt (b_Cen x)‖ ^ 2
  simp [b_Vv, b_Gh, cb, b_K0]; /-> ⊢ ∑ x ∈ range b_Nv, b_Vc x * gs (b_V x) y + ∑ a ∈ range b_NC, b_Rc a ≤ ∑ x ∈ range b_Ny, b_Y x * gs (b_Fe x) y - (∑ x ∈ range b_Nk, b_Kw x * gs (b_Om x) y) / 2 - … + … -/ linarith
theorem b_T_slow {E : Type} [NormedAddCommGroup E] [NormedSpace ℝ E] {a b : E → Space} (ha : Tempered a) (hb : Tempered b) : Tempered fun x => b_Kx (a x) (b x) :=
  Tempered.sum _ fun n hn => by
    --> ⊢ Tempered fun x => b_Kw n * (rexp (-b_Be n * ‖a x - pt (b_Cen (b_Kc n))‖ ^ 2) * rexp (-b_Be n * ‖b x - pt (b_Cen (b_Kc n))‖ ^ 2) * rexp (-b_Ta n * ‖a x - b x‖ ^ 2))
    obtain ⟨p,q,-⟩ := H.2.2.2.2.2.2.2.2.2.1 n (mem_range.1 hn)
    --> p : 0 < b_Ta n;  q : 0 ≤ b_Be n
    exact (Tempered.const _).mul (((Tempered.gaussian (ha.sub (.const _)) q).mul (Tempered.gaussian (hb.sub (.const _)) q)).mul (Tempered.gaussian (ha.sub hb) p.le))
theorem b_T_wU : Weight b_U :=
  ((b_T_gh H).weight.sub ((b_T_slow H .id .id).weight.div_const 2)).sub (by fun_prop)
theorem b_T_form {u : Fn} (hu : Test u) : b_E * ∫ y, u y^2 ≤ form₁ b_U u u + ∑ j ∈ range b_N, ∑ i ∈ range b_M, b_NN j i * (ip (b_Ph j) u * ip (b_Ph i) u) := by
  have a := b_T_one H hu.trial
  --> a : 0 ≤ b_Ka * TT u u + ip (fun y => b_Vv y * u y) u + b_K0 * ip u u + ∑ j ∈ range b_N, ∑ i ∈ range b_M, b_NN j i * (ip (b_Ph j) u * ip (b_Ph i) u)
  have b := hardyc (b_T_v H) (b_T_wU H) (fun a ha => (H.2.2.2.2.2.2.2.2.1 a ha).elim le_of_lt fun h => h.1.ge) (b_T_rad H) hu
  --> b : (1 - 8 * ∑ a ∈ range b_NC, b_Ep a) * TT u u + ip (fun y => b_Vv y * u y) u + (b_K0 + b_E) * ip u u ≤ form₁ b_U u u
  simp only [sq]; change b_E * ip u u ≤ _
  --> ⊢ b_E * ip u u ≤ form₁ b_U u u + ∑ j ∈ range b_N, ∑ i ∈ range b_M, b_NN j i * (ip (b_Ph j) u * ip (b_Ph i) u)
  rw [b_Ka] at a; /-> a : 0 ≤ (1 - 8 * ∑ a ∈ range b_NC, b_Ep a) * TT u u + ip (fun y => b_Vv y * u y) u + b_K0 * ip u u + … -/ linarith
theorem b_T_pk : PosKernel b_KK := .sum fun n hn =>
  ((posKernel_rank_one (b_Ew n)).mul ((posKernel_gaussian (H.2.2.2.2.2.2.2.2.2.1 n (mem_range.1 hn)).1.le).comp b_Ex)).const_mul (H.2.2.2.2.2.2.2.2.2.1 n (mem_range.1 hn)).2.2.1.le
theorem b_T_k1 (x f) : b_KK (.inl x) (.inr f) = gs (b_Fe f) x := by
  obtain ⟨a,b,c,-⟩ := H.2.2.2.2.2.2.2.2.2.1 _ (b_T_fb H f)
  --> a : 0 < b_Ta (b_Fb f);  b : 0 ≤ b_Be (b_Fb f);  c : 0 < b_Kw (b_Fb f)
  simp only [b_KK, b_Ew, b_Ex, Sum.elim_inl, Sum.elim_inr, mul_ite, ite_mul, mul_zero, zero_mul, sum_ite_eq', mem_range, b_T_fb H f, if_true, id]
  --> ⊢ b_Kw (b_Fb f) * (rexp (-b_Be (b_Fb f) * ‖x - pt (b_Cen (b_Kc (b_Fb f)))‖ ^ 2) * b_Fs f * rexp (-b_Ta (b_Fb f) * ‖x - pt (b_Fp f)‖ ^ 2)) = gs (b_Fe f) x
  exact feat (A := b_Cen (b_Kc (b_Fb f))) a c rfl x
theorem b_T_k2 (f g) : b_KK (.inr f) (.inr g) = b_FG f g := by
  simp only [b_KK, b_Ew, b_Ex, Sum.elim_inr, mul_ite, ite_mul, mul_zero, zero_mul, sum_ite_eq', mem_range, b_T_fb H g, if_true, b_FG, npt, eq_comm (a := b_Fb g)]
  --> ⊢ (if b_Fb f = b_Fb g then b_Kw (b_Fb g) * (b_Fs f * b_Fs g * rexp (-b_Ta (b_Fb g) * ds (b_Fp f 1 - b_Fp g 1) (b_Fp f 2 - b_Fp g 2) (b_Fp f 3 - b_Fp g 3))) else 0) = if b_Fb f = b_Fb g then b_Kw (b_Fb f) * b_Fs f * b_Fs g * rexp (-b_Ta (b_Fb f) * ds (b_Fp f 1 - b_Fp g 1) (b_Fp f 2 - b_Fp g 2) (b_Fp f 3 - b_Fp g 3)) else 0
  split_ifs with e
  --> e : b_Fb f = b_Fb g
  --> ⊢ b_Kw (b_Fb g) * (b_Fs f * b_Fs g * rexp (-b_Ta (b_Fb g) * ds (b_Fp f 1 - b_Fp g 1) (b_Fp f 2 - b_Fp g 2) (b_Fp f 3 - b_Fp g 3))) = b_Kw (b_Fb f) * b_Fs f * b_Fs g * rexp (-b_Ta (b_Fb f) * ds (b_Fp f 1 - b_Fp g 1) (b_Fp f 2 - b_Fp g 2) (b_Fp f 3 - b_Fp g 3))
  · rw [e]; /-> ⊢ … = b_Kw (b_Fb g) * b_Fs f * b_Fs g * rexp (-b_Ta (b_Fb g) * …) -/ ring
  --> e : ¬b_Fb f = b_Fb g  ⊢ 0 = 0
  · rfl
theorem b_T_ix (o p) : b_Ix o p < b_N := Nat.mod_lt _ H.1.1
theorem b_T_xi (m) {n} (h : b_N ≤ n) : cb n b_Ph (b_XD m) = cb b_Nx (fun p => gs (b_F (b_Ix (m/b_Nm) p))) (b_X m) := scatter fun p => (b_T_ix H _ p).trans_le h
theorem b_T_ho (o) {n} (h : b_N ≤ n) : cb n b_Ph (b_HD o) = cb b_Nh (fun p => gs (b_F (b_Ix o p))) (b_H o) := scatter fun p => (b_T_ix H _ p).trans_le h
theorem b_T_many {ψ} (S : St ψ) : ∑ j ∈ range b_N, ∑ i ∈ range b_M, b_NN j i * gam ψ (b_Ph j) (b_Ph i) - b_Cst ≤
    (∫ x : Config 18, (∑ i, ∑ j, b_Kx (x i) (x j) - 2 * ∑ i, b_Gh (x i) + b_GH) * ψ x^2) / 2 := by
  have nm := b_T_nm H
  --> nm : b_N ≤ b_M
  have t := b_T_ph H
  --> t : ∀ i < b_M, Trial (b_Ph i)
  have tn := b_T_pn H
  --> tn : ∀ i < b_N, Trial (b_Ph i)
  have tx m : Trial (b_Xi m) := tcb tn _
  have th m : Trial (b_Ho m) := tcb tn _
  have tm m : Trial (b_Gm m) := tcb (fun _ _ => tg (b_T_fe H _)) _
  have pi' o p := H.2.1 _ ((b_T_ix H o p).trans_le nm)
  --> pi' : ∀ (o p : ℕ), 0 < b_F (b_Ix o p) 0
  have pp o j p : 0 < b_PG o j p 0 := PRp (b_T_fe H _) (pi' o p)
  have te s o j : Trial (b_Ee s o j) := tcb (fun _ _ => tg (pp ..)) _
  obtain ⟨cr, bes⟩ := bessel' (b_T_pk H) .inl b_MM b_Nf b_Ny b_C (fun m j => .inr (b_Fi (m/b_Nm) j)) b_Y .inr
  --> cr : ℕ → ℝ
  simp only [gr, b_T_k1 H, b_T_k2 H] at bes
  have r := rpa S (g := b_Gm) (χ := b_Xi) (h := fun m => b_Ho (m/b_Nm)) (Kf := fun x => ∑ i, ∑ j, b_Kx (x i) (x j)) (G := b_G) (Z := b_Z) (GH := b_GH) (fun m _ => tm m) (fun m _ => tx m) (fun m _ => th _) (b_T_gh H)
    (Tempered.slow (.sum _ fun i _ => .sum _ fun j _ => b_T_slow H (by fun_prop) (by fun_prop))) bes H.2.2.2.2.2.2.2.2.2.2.2.2.2.2.2.2.1
  refine le_trans ?_ r
  --> ⊢ … ≤ ∑ m ∈ range b_MM, (gam ψ (fun y => b_Gm m y * b_Xi m y) (b_Ho (m / b_Nm)) - gam ψ (fun y => b_Gm m y * b_Ho (m / b_Nm) y) (b_Xi m) - ip (b_Ho (m / b_Nm)) (b_Ho (m / b_Nm)) * gam ψ (b_Xi m) (b_Xi m) - (∑ l ∈ range b_MM, b_Z m l * (ip (b_Xi m) (b_Xi l) * gam ψ (b_Ho (m / b_Nm)) (b_Ho (l / b_Nm)) - ip (b_Ho (m / b_Nm)) (b_Ho (l / b_Nm)) * gam ψ (b_Xi m) (b_Xi l))) / 2)
  have ipn (c d) : ip (cb b_N b_Ph c) (cb b_N b_Ph d) = ∑ j ∈ range b_N, d j * ∑ i ∈ range b_N, c i * b_S j i := by
    rw [ip_comm, ip_cb tn (tcb tn _)]; refine sc fun j hj => ?_
    --> j : ℕ;  hj : j < b_N  ⊢ d j * ip (b_Ph j) (cb b_N b_Ph c) = d j * ∑ i ∈ range b_N, c i * b_S j i
    rw [ip_cb' tn (tn j hj)]; congr 1; /-> ⊢ ∑ i ∈ range b_N, c i * ip (b_Ph j) (b_Ph i) = ∑ i ∈ range b_N, c i * b_S j i -/ exact sc fun i hi => by rw [b_T_Sn H j hj i hi]
  have sx m l : ip (b_Xi m) (b_Xi l) = b_Sx m l := ipn ..
  have sh m l : ip (b_Ho m) (b_Ho l) = b_Sh m l := ipn ..
  have ee s o j : b_Ee s o j = fun y => gs (b_Fe (b_Fi o j)) y * cb (b_Pn s) (fun p => gs (b_F (b_Ix o p))) (b_PX s o j) y := (gs_cb (b_T_fe H _) (fun p _ => pi' o p) _).symm
  have eg s o : ∀ j < b_Nf, ∀ k < b_Nf, b_EG s o j k = ip (b_Ee s o j) (b_Ee s o k) := symfill' (f := b_Eh s o) (fun j _ k _ h => by
    --> s o j : ℕ;  x✝¹ : j < b_Nf;  k : ℕ;  x✝ : k < b_Nf;  h : k ≤ j
    --> ⊢ b_Eh s o j k = ip (b_Ee s o j) (b_Ee s o k)
    rw [b_Eh, if_pos h, b_Ee, ip_cb (fun _ _ => tg (pp ..)) (te ..)]; refine sc fun p _ => ?_
    --> p : ℕ;  x✝ : p < b_Pn s
    --> ⊢ b_PC s o j p * ∑ q ∈ range (b_Pn s), b_PC s o k q * ov (b_PG o j p 0) (b_PG o j p 1) (b_PG o j p 2) (b_PG o j p 3) (b_PG o k q 0) (b_PG o k q 1) (b_PG o k q 2) (b_PG o k q 3) = b_PC s o j p * ip (gs (b_PG o j p)) (b_Ee s o k)
    rw [b_Ee, ip_cb' (fun _ _ => tg (pp ..)) (tg (pp ..))]; simp only [ip_gs (pp ..) (pp ..)]; rfl) fun _ _ => ip_comm ..
  have ef s o : ∀ i < b_M, ∀ j, b_EF s o i j = ip (b_Ph i) (b_Ee s o j) := fun i hi j => by
    --> s o i : ℕ;  hi : i < b_M;  j : ℕ  ⊢ b_EF s o i j = ip (b_Ph i) (b_Ee s o j)
    rw [b_Ee, ip_cb' (fun _ _ => tg (pp ..)) (t i hi)]; simp only [b_Ph, ip_gs (H.2.1 i hi) (pp ..)]; /-> ⊢ b_EF s o i j = ∑ x ∈ range (b_Pn s), b_PC s o j x * OV (b_F i) (b_PG o j x) -/ rfl
  have f1 o (ho : o < b_NH) : gam ψ (b_Ho o) (cb b_M b_Ph (b_D1 o)) - b_E1 o * gam ψ (b_Ho o) (b_Ho o) - b_R1 o / (2*b_E1 o) ≤ ∑ k ∈ range b_Nm, gam ψ (fun y => b_Gm (o*b_Nm+k) y * b_Xi (o*b_Nm+k) y) (b_Ho o) := by
    have a := (abs_le.1 (fit S t (te 0 o) (th o) (H.2.2.2.2.2.1 o ho) (b_T_S H) (eg 0 o) (ef 0 o) (fun _ => 1) (b_D1 o))).1
    --> a : -(b_E1 o * gam ψ (b_Ho o) (b_Ho o) + (∑ j ∈ range b_Nf, ∑ k ∈ range b_Nf, 1 * b_EG 0 o j k * 1 + ∑ i ∈ range b_M, b_D1 o i * (∑ k ∈ range b_M, b_D1 o k * b_S i k - 2 * ∑ j ∈ range b_Nf, 1 * b_EF 0 o i j)) / (2 * b_E1 o)) ≤ gam ψ (cb b_Nf (b_Ee 0 o) fun x => 1) (b_Ho o) - gam ψ (b_Ho o) (cb b_M b_Ph (b_D1 o))
    have e : cb b_Nf (b_Ee 0 o) (fun _ => 1) = cb b_Nm (fun k y => b_Gm (o*b_Nm+k) y * b_Xi (o*b_Nm+k) y) fun _ => 1 := by
      ext y; simp only [b_Xi, b_T_xi H _ le_rfl]
      --> y : Space
      --> ⊢ cb b_Nf (b_Ee 0 o) (fun x => 1) y = cb b_Nm (fun k y => b_Gm (o * b_Nm + k) y * cb b_Nx (fun p => gs (b_F (b_Ix ((o * b_Nm + k) / b_Nm) p))) (b_X (o * b_Nm + k)) y) (fun x => 1) y
      simp only [cb, ee, b_Gm, one_mul, b_PX, b_Pn, if_true]
      --> ⊢ ∑ x ∈ range b_Nf, gs (b_Fe (b_Fi o x)) y * ∑ x_1 ∈ range b_Nx, (∑ k ∈ range b_Nm, b_C (o * b_Nm + k) x * b_X (o * b_Nm + k) x_1) * gs (b_F (b_Ix o x_1)) y = ∑ x ∈ range b_Nm, (∑ x_1 ∈ range b_Nf, b_C (o * b_Nm + x) x_1 * gs (b_Fe (b_Fi ((o * b_Nm + x) / b_Nm) x_1)) y) * ∑ x_1 ∈ range b_Nx, b_X (o * b_Nm + x) x_1 * gs (b_F (b_Ix ((o * b_Nm + x) / b_Nm) x_1)) y
      symm; rw [sc fun k hk => by rw [dv hk, sum_mul_sum], sum_comm]; refine sc fun j _ => ?_
      --> j : ℕ;  x✝ : j < b_Nf
      --> ⊢ ∑ x ∈ range b_Nm, ∑ j_1 ∈ range b_Nx, b_C (o * b_Nm + x) j * gs (b_Fe (b_Fi o j)) y * (b_X (o * b_Nm + x) j_1 * gs (b_F (b_Ix o j_1)) y) = gs (b_Fe (b_Fi o j)) y * ∑ x ∈ range b_Nx, (∑ k ∈ range b_Nm, b_C (o * b_Nm + k) j * b_X (o * b_Nm + k) x) * gs (b_F (b_Ix o x)) y
      rw [sum_comm]; simp only [mul_sum, sum_mul]; /-> ⊢ ∑ y_1 ∈ range b_Nx, ∑ x ∈ range b_Nm, … * (b_X (o * b_Nm + x) y_1 * gs (b_F (b_Ix o y_1)) y) = ∑ x ∈ range b_Nx, ∑ i ∈ range b_Nm, gs (b_Fe (b_Fi o j)) y * (b_C (o * b_Nm + i) j * b_X (o * b_Nm + i) x * gs (b_F (b_Ix o x)) y) -/ sring
    --> e : (cb b_Nf (b_Ee 0 o) fun x => 1) = cb b_Nm (fun k y => b_Gm (o * b_Nm + k) y * b_Xi (o * b_Nm + k) y) fun x => 1
    rw [e, gam_cb (fun _ _ => tmul (tm _) (tx _))] at a
    --> a : … ≤ ∑ i ∈ range b_Nm, 1 * gam ψ (fun y => b_Gm (o * b_Nm + i) y * b_Xi (o * b_Nm + i) y) (b_Ho o) - …
    simp only [one_mul, mul_one] at a; rw [b_R1]; linarith
  have f2 m (hm : m < b_MM) : gam ψ (fun y => b_Gm m y * b_Ho (m/b_Nm) y) (b_Xi m) - gam ψ (b_Xi m) (cb b_M b_Ph (b_D2 m)) ≤ b_E2 m * gam ψ (b_Xi m) (b_Xi m) + b_R2 m / (2*b_E2 m) := by
    have a := (abs_le.1 (fit S t (te 1 (m/b_Nm)) (tx m) (H.2.2.2.2.2.2.1 m hm) (b_T_S H) (eg 1 _) (ef 1 _) (b_C m) (b_D2 m))).2
    --> a : gam ψ (cb b_Nf (b_Ee 1 (m / b_Nm)) (b_C m)) (b_Xi m) - gam ψ (b_Xi m) (cb b_M b_Ph (b_D2 m)) ≤ b_E2 m * gam ψ (b_Xi m) (b_Xi m) + (∑ j ∈ range b_Nf, ∑ k ∈ range b_Nf, b_C m j * b_EG 1 (m / b_Nm) j k * b_C m k + ∑ i ∈ range b_M, b_D2 m i * (∑ k ∈ range b_M, b_D2 m k * b_S i k - 2 * ∑ j ∈ range b_Nf, b_C m j * b_EF 1 (m / b_Nm) i j)) / (2 * b_E2 m)
    have e : cb b_Nf (b_Ee 1 (m/b_Nm)) (b_C m) = fun y => b_Gm m y * b_Ho (m/b_Nm) y := by
      ext y; rw [b_Ho, b_T_ho H _ le_rfl, b_Gm, cb, cb, sum_mul]; /-> y : Space  ⊢ ∑ i ∈ range b_Nf, b_C m i * b_Ee 1 (m / b_Nm) i y = ∑ i ∈ range b_Nf, b_C m i * gs (b_Fe (b_Fi (m / b_Nm) i)) y * cb b_Nh (fun p => gs (b_F (b_Ix (m / b_Nm) p))) (b_H (m / b_Nm)) y -/ exact sc fun j _ => by rw [ee, mul_assoc]; /-> j : ℕ;  x✝ : j < b_Nf  ⊢ b_C m j * (fun y => gs (b_Fe (b_Fi (m / b_Nm) j)) y * cb (b_Pn 1) … (b_PX 1 (m / b_Nm) j) y) y = b_C m j * (gs (b_Fe (b_Fi (m / b_Nm) j)) y * cb b_Nh (fun p => gs (b_F (b_Ix (m / b_Nm) p))) (b_H (m / b_Nm)) y) -/ rfl
    rw [e] at a; /-> a : gam ψ (fun y => b_Gm m y * b_Ho (m / b_Nm) y) (b_Xi m) - … ≤ … -/ exact a
  have g1 := sl f1
  --> g1 : ∑ i ∈ range b_NH, (gam ψ (b_Ho i) (cb b_M b_Ph (b_D1 i)) - b_E1 i * gam ψ (b_Ho i) (b_Ho i) - b_R1 i / (2 * b_E1 i)) ≤ ∑ i ∈ range b_NH, ∑ k ∈ range b_Nm, gam ψ (fun y => b_Gm (i * b_Nm + k) y * b_Xi (i * b_Nm + k) y) (b_Ho i)
  have g2 := sl f2
  --> g2 : ∑ i ∈ range b_MM, (gam ψ (fun y => b_Gm i y * b_Ho (i / b_Nm) y) (b_Xi i) - gam ψ (b_Xi i) (cb b_M b_Ph (b_D2 i))) ≤ ∑ i ∈ range b_MM, (b_E2 i * gam ψ (b_Xi i) (b_Xi i) + b_R2 i / (2 * b_E2 i))
  have g3 := sl (n := b_Nr) fun r _ => gam_le S (tcb tn (b_Mv r))
  --> g3 : ∑ i ∈ range b_Nr, gam ψ (cb b_N b_Ph (b_Mv i)) (cb b_N b_Ph (b_Mv i)) ≤ ∑ i ∈ range b_Nr, 2 * ip (cb b_N b_Ph (b_Mv i)) (cb b_N b_Ph (b_Mv i))
  rw [← flat b_NH b_Nm fun m o => gam ψ (fun y => b_Gm m y * b_Xi m y) (b_Ho o), ← b_MM] at g1
  --> g1 : … ≤ ∑ m ∈ range b_MM, gam ψ (fun y => b_Gm m y * b_Xi m y) (b_Ho (m / b_Nm))
  have lx m : cb b_M b_Ph (b_XD m) = b_Xi m := by rw [b_Xi, b_T_xi H _ nm, b_T_xi H _ le_rfl]
  have lh m : cb b_M b_Ph (b_HD m) = b_Ho m := by rw [b_Ho, b_T_ho H _ nm, b_T_ho H _ le_rfl]
  simp only [b_NN, add_mul, sub_mul, sum_add_distrib, sum_sub_distrib, trr tn t, b_LX, b_LH, lam_sub t, lam_mul t, lam_sum t, cb_cut nm, lam_add t, lx, lh, sx, sh]
  simp only [← b_Xi.eq_1, ← b_Ho.eq_1, b_Cst, b_Zh, b_Zx, mul_sub, sum_sub_distrib, div_mul_eq_mul_div, ← sum_div, mul_assoc, sum_add_distrib, ipn] at g1 g2 g3 ⊢
  --> g1 : ∑ x ∈ range b_NH, gam ψ (b_Ho x) (cb b_M b_Ph (b_D1 x)) - ∑ x ∈ range b_NH, b_E1 x * gam ψ (b_Ho x) (b_Ho x) - ∑ x ∈ range b_NH, b_R1 x / (2 * b_E1 x) ≤ …
  --> g2 : ∑ x ∈ range b_MM, gam ψ (fun y => b_Gm x y * b_Ho (x / b_Nm) y) (b_Xi x) - ∑ x ∈ range b_MM, gam ψ (b_Xi x) (cb b_M b_Ph (b_D2 x)) ≤ ∑ x ∈ range b_MM, b_E2 x * gam ψ (b_Xi x) (b_Xi x) + ∑ x ∈ range b_MM, b_R2 x / (2 * b_E2 x)
  --> g3 : … ≤ ∑ x ∈ range b_Nr, 2 * ∑ j ∈ range b_N, b_Mv x j * ∑ i ∈ range b_N, b_Mv x i * b_S j i
  --> ⊢ (long)
  linarith
theorem b_T_all {ψ} (S : St ψ) : b_Lb + b_T * VN ≤ (molecule 18 9 nuclei).energy ψ + b_T * AA ψ := by
  have a := b_T_many H S
  --> a : ∑ j ∈ range b_N, ∑ i ∈ range b_M, b_NN j i * gam ψ (b_Ph j) (b_Ph i) - b_Cst ≤ (∫ (x : Config 18), (∑ i, ∑ j, b_Kx (x i) (x j) - 2 * ∑ i, b_Gh (x i) + b_GH) * ψ x ^ 2) / 2
  have b := liftN S (b_T_nm H) (b_T_ph H) (b_T_wU H) fun u => b_T_form H
  --> b : 18 * b_E ≤ ∑ i, ((∫ (x : Config 18), gradSqOf i ψ x) / 2 + ∫ (x : Config 18), b_U (x i) * ψ x ^ 2) + ∑ j ∈ range b_N, ∑ i ∈ range b_M, b_NN j i * gam ψ (b_Ph j) (b_Ph i)
  have c := assemble S (U := b_U) (K := b_Kx) (g := b_Gh) (GH := b_GH) (t := b_T) (b_T_wU H) (b_T_gh H) (fun i j => (b_T_slow H (by fun_prop) (by fun_prop)).slow)
    (fun x y => (b_T_pk H).symm (.inl x) (.inl y)) (b_T_kle H) fun y => by
      --> y : Space
      --> ⊢ b_U y = b_Gh y - b_Kx y y / 2 - (∑ a ∈ range 8, nZ a / ‖y - pt (nR a)‖ + b_T / ‖y - pt (nR 8)‖)
      rw [b_U, b_NC, sum_range_add, sum_eq_zero (s := range b_Nc) fun a _ => by rw [b_Zt, if_neg (by omega), if_neg (by omega), zero_div], add_zero, sum_range_succ]
      --> ⊢ b_Gh y - b_Kx y y / 2 - (∑ x ∈ range 8, b_Zt x / ‖y - pt (b_Cen x)‖ + b_Zt 8 / ‖y - pt (b_Cen 8)‖) = …
      congr 1
  --> c : ∑ i, ((∫ (x : Config 18), gradSqOf i ψ x) / 2 + ∫ (x : Config 18), b_U (x i) * ψ x ^ 2) + (∫ (x : Config 18), (∑ i, ∑ j, b_Kx (x i) (x j) - 2 * ∑ i, b_Gh (x i) + b_GH) * ψ x ^ 2) / 2 + (nnr 8 - b_GH / 2 - 153e-6 + b_T * VN) ≤ (molecule 18 9 nuclei).energy ψ + b_T * AA ψ
  rw [b_Lb]; /-> ⊢ nnr 8 + 18 * b_E - b_GH / 2 - b_Cst - 153e-6 + b_T * VN ≤ (molecule 18 9 nuclei).energy ψ + b_T * AA ψ -/ linarith
end W
end
end

-- Module HF
def HF.Facts : Prop :=
  (∀ «i» : ℕ, «i» < Numerics.«h_N» → ((0 : ℝ) < (Numerics.«h_F» «i» (0 : ℕ)))) ∧
  (∀ «i» : ℕ, «i» < (9 : ℕ) → ((0 : ℝ) < (Numerics.«h_W» «i» «i»))) ∧
  True
section
open QM Finset Real Numerics
noncomputable section
namespace W
theorem eight (n : ℕ) (f : ℕ → ℕ → ℕ → ℕ → ℝ) (a : ∀ p q r s, f p q r s = f q p r s) (b : ∀ p q r s, f p q r s = f r s p q) :
    ∑ p ∈ range n, ∑ q ∈ range n, ∑ r ∈ range n, ∑ s ∈ range n, f p q r s =
    ∑ p ∈ range n, ∑ r ∈ range (p+1), two p r * ∑ q ∈ range (p+1), ∑ s ∈ range (r+1), two p q * two r s * f p q r s := by
  rw [← tri n _ fun p r => by rw [sum_comm]; exact sc fun _ _ => sc fun _ _ => by rw [b]; ring, tri n _ fun p q => by simp only [a p q]]
  --> ⊢ ∑ i ∈ range n, ∑ j ∈ range (i + 1), two i j * ∑ r ∈ range n, ∑ s ∈ range n, f i j r s = ∑ i ∈ range n, ∑ j ∈ range n, ∑ q ∈ range (i + 1), ∑ s ∈ range (j + 1), two i q * two j s * f i q j s
  refine sc fun p _ => ?_
  --> p : ℕ;  x✝ : p < n
  --> ⊢ ∑ j ∈ range (p + 1), two p j * ∑ r ∈ range n, ∑ s ∈ range n, f p j r s = ∑ j ∈ range n, ∑ q ∈ range (p + 1), ∑ s ∈ range (j + 1), two p q * two j s * f p q j s
  rw [sum_comm]; refine sc fun q _ => ?_
  --> q : ℕ;  x✝ : q < p + 1
  --> ⊢ two p q * ∑ r ∈ range n, ∑ s ∈ range n, f p q r s = ∑ x ∈ range n, ∑ s ∈ range (x + 1), two p q * two x s * f p q x s
  rw [tri n _ fun r s => by rw [b, a, b]]; /-> ⊢ two p q * ∑ i ∈ range n, ∑ j ∈ range (i + 1), two i j * f p q i j = … -/ simp only [mul_sum, mul_assoc]
theorem upper (H : HF.Facts) : (molecule 18 9 nuclei).groundEnergy ≤ h_E := by
  have F := H.1
  --> F : ∀ i < h_N, 0 < h_F i 0
  have t p (hp : p < h_N) := tg (F p hp)
  --> t : ∀ p < h_N, Trial (gs (h_F p))
  have o := orbitals_of_gramSchmidt (n := 9) (U := h_U) t h_S h_C h_W (fun p hp q hq => ip_gs (F p hp) (F q hq)) (fun j _ i _ => by rw [h_W]) (fun i p => by rw [h_U]) H.2.1
  --> o : Orbitals 9 (combine h_N (fun p => gs (h_F p)) h_U)
  obtain ⟨a,b,c⟩ := occupy_spec (N := 18) o o rfl
  --> a : Trial (occupy 18 9 (combine h_N (fun p => gs (h_F p)) h_U) (combine h_N (fun p => gs (h_F p)) h_U))
  --> b : Pauli 9 (occupy 18 9 (combine h_N (fun p => gs (h_F p)) h_U) (combine h_N (fun p => gs (h_F p)) h_U))
  --> c : ∫ (x : Config 18), occupy 18 9 (combine h_N (fun p => gs (h_F p)) h_U) (combine h_N (fun p => gs (h_F p)) h_U) x ^ 2 = 1
  refine (regular_molecule 18 9 nuclei).groundEnergy_le ((smoothable_pauli 9).admits a b) (by rw [c]; norm_num) (le_of_eq ?_)
  --> ⊢ (molecule 18 9 nuclei).energy (occupy 18 9 (combine h_N (fun p => gs (h_F p)) h_U) (combine h_N (fun p => gs (h_F p)) h_U)) = h_E * ∫ (x : Config 18), occupy 18 9 (combine h_N (fun p => gs (h_F p)) h_U) (combine h_N (fun p => gs (h_F p)) h_U) x ^ 2
  rw [c, mul_one, ← form_self, (elements_molecule 18 9 nuclei).density t (P := h_P) (Q := h_P) o o rfl (fun _ _ => rfl) (fun _ _ => rfl), nuc_rep, h_E]
  have sP p q : h_P p q = h_P q p := sc fun _ _ => mul_comm ..
  have sK p q : h_K p q = h_K q p := by simp only [h_K, kk, ← npt, norm_sub_rev (pt (h_F p)), add_comm (h_F p 0), mul_comm (h_F p 0)]
  have sG p q d : h_G p q d = h_G q p d := by simp only [h_G, pr, add_comm]
  have s1 p q r s : h_R p q r s = h_R q p r s := by simp only [h_R, sK p q, sG p q]
  have s2 p q r s : h_R p q r s = h_R r s p q := congrArg₂ (· * ·) (mul_comm ..) (REP_comm (h_G p q) (h_G r s))
  refine congrArg₂ (· + ·) (congrArg _ (sc fun p hp => sc fun q hq => congrArg _ ?_)) (congrArg (· / (2:ℝ)) ?_)
  --> p : ℕ;  hp : p < h_N;  q : ℕ;  hq : q < h_N
  --> ⊢ form₁ (fun y => -(List.map (fun n => n.1 / ‖y - n.2‖) nuclei).sum) (gs (h_F p)) (gs (h_F q)) = h_H p q
  · have pp := PRp (F p hp) (F q hq)
    --> pp : 0 < PR (h_F p) (h_F q) 0
    have k := TT_gs (F p hp) (F q hq)
    --> k : TT (gs (h_F p)) (gs (h_F q)) = KIN (h_F p) (h_F q)
    have tt := tg pp
    --> tt : Trial (gs (PR (h_F p) (h_F q)))
    rw [TT, form₁_eq (by fun_prop) (t p hp) (t q hq)] at k
    --> k : ∑ k, (∫ (x : Space), pd (unit k) (gs (h_F p)) x * pd (unit k) (gs (h_F q)) x) / 2 + ∫ (x : Space), 0 * (gs (h_F p) x * gs (h_F q) x) = KIN (h_F p) (h_F q)
    simp only [zero_mul, integral_zero, add_zero] at k
    --> k : ∑ k, (∫ (x : Space), pd (unit k) (gs (h_F p)) x * pd (unit k) (gs (h_F q)) x) / 2 = KIN (h_F p) (h_F q)
    simp only [nuc_sum]
    --> ⊢ form₁ (fun y => -∑ x ∈ range 8, nZ x / ‖y - pt (nR x)‖) (gs (h_F p)) (gs (h_F q)) = h_H p q
    rw [form₁_eq (by fun_prop) (t p hp) (t q hq), k]
    --> ⊢ KIN (h_F p) (h_F q) + ∫ (x : Space), (-∑ x_1 ∈ range 8, nZ x_1 / ‖x - pt (nR x_1)‖) * (gs (h_F p) x * gs (h_F q) x) = h_H p q
    simp only [gs_mul (F p hp) (F q hq), neg_mul, integral_neg, sum_mul, ← sub_eq_add_neg]
    --> ⊢ KIN (h_F p) (h_F q) - ∫ (a : Space), ∑ i ∈ range 8, nZ i / ‖a - pt (nR i)‖ * (KK (h_F p) (h_F q) * gs (PR (h_F p) (h_F q)) a) = h_H p q
    rw [integral_finsetSum _ fun _ _ => by fun_prop]
    --> ⊢ KIN (h_F p) (h_F q) - ∑ i ∈ range 8, ∫ (a : Space), … = h_H p q
    refine congrArg _ (sc fun a _ => ?_)
    --> a : ℕ;  x✝ : a < 8
    --> ⊢ ∫ (a_1 : Space), nZ a / ‖a_1 - pt (nR a)‖ * (KK (h_F p) (h_F q) * gs (PR (h_F p) (h_F q)) a_1) = nZ a * (h_K p q * (2 * π / h_G p q 0 * ff (h_G p q 0 * ds (h_G p q 1 - nR a 1) (h_G p q 2 - nR a 2) (h_G p q 3 - nR a 3))))
    refine Eq.trans ?_ (congrArg (fun x => nZ a * (KK (h_F p) (h_F q) * x)) (cou_gs pp (nR a)))
    --> ⊢ … = nZ a * (KK (h_F p) (h_F q) * ∫ (x : Space), 1 / ‖x - pt (nR a)‖ * gs (PR (h_F p) (h_F q)) x)
    simp only [← integral_const_mul]; congr 1; ext; /-> x✝ : Space  ⊢ nZ a / ‖x✝ - pt (nR a)‖ * (KK (h_F p) (h_F q) * gs (PR (h_F p) (h_F q)) x✝) = nZ a * (KK (h_F p) (h_F q) * (1 / ‖x✝ - pt (nR a)‖ * gs (PR (h_F p) (h_F q)) x✝)) -/ ring
  --> ⊢ ∑ p ∈ range h_N, ∑ q ∈ range h_N, ∑ r ∈ range h_N, ∑ s ∈ range h_N, ((h_P p q + h_P p q) * (h_P r s + h_P r s) - h_P p s * h_P q r - h_P p s * h_P q r) * ∫ (y : Space) (z : Space), (gs (h_F p) * gs (h_F q)) y * (gs (h_F r) * gs (h_F s)) z / ‖y - z‖ = ∑ p ∈ range h_N, ∑ r ∈ range (p + 1), two p r * ∑ q ∈ range (p + 1), ∑ s ∈ range (r + 1), two p q * two r s * h_T p q r s
  rw [← eight h_N h_T (fun p q r s => by rw [h_T, h_T, s1, sP p q]; ring) fun p q r s => by rw [h_T, h_T, s2, sP p s, sP q r, sP p r, sP q s]; /-> p q r s : ℕ  ⊢ (4 * h_P p q * h_P r s - h_P s p * h_P r q - h_P r p * h_P s q) * h_R r s p q = (4 * h_P r s * h_P p q - h_P r q * h_P s p - h_P r p * h_P s q) * h_R r s p q -/ ring]
  --> ⊢ … = ∑ p ∈ range h_N, ∑ q ∈ range h_N, ∑ r ∈ range h_N, ∑ s ∈ range h_N, h_T p q r s
  refine sc fun p hp => sc fun q hq => ?_
  --> p : ℕ;  hp : p < h_N;  q : ℕ;  hq : q < h_N
  --> ⊢ ∑ r ∈ range h_N, ∑ s ∈ range h_N, ((h_P p q + h_P p q) * (h_P r s + h_P r s) - h_P p s * h_P q r - h_P p s * h_P q r) * ∫ (y : Space) (z : Space), (gs (h_F p) * gs (h_F q)) y * (gs (h_F r) * gs (h_F s)) z / ‖y - z‖ = ∑ r ∈ range h_N, ∑ s ∈ range h_N, h_T p q r s
  have e : ∑ r ∈ range h_N, ∑ s ∈ range h_N, h_T p q r s = ∑ r ∈ range h_N, ∑ s ∈ range h_N, ((4*h_P p q*h_P r s - h_P p s*h_P q r) * h_R p q r s - h_P p s*h_P q r*h_R p q r s) := by
    simp only [h_T, sub_mul, sum_sub_distrib]; congr 1; rw [sum_comm]; /-> ⊢ ∑ y ∈ range h_N, ∑ x ∈ range h_N, h_P p x * h_P q y * h_R p q x y = ∑ x ∈ range h_N, ∑ x_1 ∈ range h_N, h_P p x_1 * h_P q x * h_R p q x x_1 -/ exact sc fun r _ => sc fun s _ => by rw [s2, s1, s2]
  rw [e]; refine sc fun r hr => sc fun s hs => ?_
  --> r : ℕ;  hr : r < h_N;  s : ℕ;  hs : s < h_N
  --> ⊢ … = (4 * h_P p q * h_P r s - h_P p s * h_P q r) * h_R p q r s - h_P p s * h_P q r * h_R p q r s
  have : ∫ y, ∫ z, (gs (h_F p) * gs (h_F q)) y * (gs (h_F r) * gs (h_F s)) z / ‖y-z‖ = h_R p q r s := by
    refine Eq.trans ?_ (congrArg (KK (h_F p) (h_F q) * KK (h_F r) (h_F s) * ·) (rep_gs (PRp (F p hp) (F q hq)) (PRp (F r hr) (F s hs))))
    --> ⊢ … = KK (h_F p) (h_F q) * KK (h_F r) (h_F s) * ∫ (x : Space) (y : Space), gs (h_G p q) x * gs (h_G r s) y / ‖x - y‖
    simp only [← integral_const_mul, Pi.mul_apply, gs_mul (F p hp) (F q hq), gs_mul (F r hr) (F s hs)]; congr 1; ext; congr 1; ext; rw [show h_G = fun p q => PR (h_F p) (h_F q) from rfl]; /-> x✝¹ x✝ : Space  ⊢ KK (h_F p) (h_F q) * gs (PR (h_F p) (h_F q)) x✝¹ * (KK (h_F r) (h_F s) * gs (PR (h_F r) (h_F s)) x✝) / ‖x✝¹ - x✝‖ = … * (gs ((fun p q => PR (h_F p) (h_F q)) p q) x✝¹ * gs ((fun p q => PR (h_F p) (h_F q)) r s) x✝ / ‖x✝¹ - x✝‖) -/ ring
  rw [this]; /-> ⊢ … * h_R p q r s = … -/ ring
end W
end
end

-- Module SideA
def SideA.Facts : Prop :=
  (((0 : ℕ) < Numerics.«a_N») ∧ (((Numerics.«a_N» + Numerics.«a_Nw») ≤ Numerics.«a_M») ∧ (((0 : ℕ) < Numerics.«a_Nk») ∧ (((0 : ℕ) < Numerics.«a_Nm») ∧ (((0 : ℝ) < Numerics.«a_Dl») ∧ ((0 : ℕ) < Numerics.«a_Ng»)))))) ∧
  (∀ «i» : ℕ, «i» < Numerics.«a_M» → ((0 : ℝ) < … (the rest restates the numerics in Lean)
section
open QM Finset Real Numerics
noncomputable section
namespace W
def a_Ph (i : ℕ) : Fn := gs (a_F i)
def a_Vv : Fn := cb a_Nv (fun k => gs (a_V k)) a_Vc
def a_Gh : Fn := cb a_Ny (fun j => gs (a_Fe j)) a_Y
def a_Kx (x y : Space) : ℝ := ∑ n ∈ range a_Nk, a_Kw n * (exp (-a_Be n * ‖x - pt (a_Cen (a_Kc n))‖^2) * exp (-a_Be n * ‖y - pt (a_Cen (a_Kc n))‖^2) * exp (-a_Ta n * ‖x-y‖^2))
def a_U (y : Space) : ℝ := a_Gh y - a_Kx y y / 2 - ∑ a ∈ range a_NC, a_Zt a / ‖y - pt (a_Cen a)‖
def a_Ew (n : ℕ) : Space ⊕ ℕ → ℝ := Sum.elim (fun x => exp (-a_Be n * ‖x - pt (a_Cen (a_Kc n))‖^2)) fun f => if n = a_Fb f then a_Fs f else 0
def a_Ex : Space ⊕ ℕ → Space := Sum.elim id fun f => pt (a_Fp f)
def a_KK (a b : Space ⊕ ℕ) : ℝ := ∑ n ∈ range a_Nk, a_Kw n * (a_Ew n a * a_Ew n b * exp (-a_Ta n * ‖a_Ex a - a_Ex b‖^2))
def a_Xi (m : ℕ) : Fn := cb a_N a_Ph (a_XD m)
def a_Ho (o : ℕ) : Fn := cb a_N a_Ph (a_HD o)
def a_Gm (m : ℕ) : Fn := cb a_Nf (fun j => gs (a_Fe (a_Fi (m/a_Nm) j))) (a_C m)
def a_Ee (t o j : ℕ) : Fn := cb (a_Pn t) (fun p => gs (a_PG o j p)) (a_PC t o j)
variable (H : SideA.Facts)
include H
theorem a_T_nm : a_N ≤ a_M := by have := H.1.2.1; /-> this : a_N + a_Nw ≤ a_M -/ omega
theorem a_T_ph : ∀ i < a_M, Trial (a_Ph i) := fun i hi => tg (H.2.1 i hi)
theorem a_T_pn : ∀ i < a_N, Trial (a_Ph i) := fun i hi => a_T_ph H i (hi.trans_le (a_T_nm H))
theorem a_T_S : ∀ i < a_M, ∀ j < a_M, a_S i j = ip (a_Ph i) (a_Ph j) := fun i hi j hj => (ip_gs (H.2.1 i hi) (H.2.1 j hj)).symm
theorem a_T_Sn : ∀ i < a_N, ∀ j < a_N, a_S i j = ip (a_Ph i) (a_Ph j) := fun i hi j hj => a_T_S H i (hi.trans_le (a_T_nm H)) j (hj.trans_le (a_T_nm H))
theorem a_T_Vp : ∀ k < a_Nv, 0 < a_V k 0 := H.2.2.1
theorem a_T_v : Trial a_Vv := tcb (fun k hk => tg (a_T_Vp H k hk)) _
theorem a_T_grid (s) (hs : s < a_Nb+2) (x) : a_Gb s ≤ ∑ k ∈ range (a_Gn s), a_Gc s k * gs (a_Gg s k) x := by
  obtain ⟨a,b,c,d,e⟩ := H.2.2.2.2.2.2.2.2.2.2.2.2.2.1 s hs
  --> a : 0 < a_Gt s;  b : a_Gt s ≤ a_Nt;  c : ∀ k < a_Gn s, 0 ≤ a_Gg s k 0
  --> d : ∀ k < a_Gn s, ∀ d < 3, a_Lo s 0 d + 900 ≤ a_Gg s k (d + 1) ∧ a_Gg s k (d + 1) + 900 ≤ a_Hi s 0 d
  --> e : a_Gb s ≤ ∑ k ∈ range (a_Gn s), min 0 (a_Gc s k) * rexp (-a_Gg s k 0 * 810000)
  by_cases hx : ∀ d : Fin 3, a_Lo s 0 d ≤ x d ∧ x d ≤ a_Hi s 0 d
  swap; /-> hx : ¬∀ (d : Fin 3), a_Lo s 0 ↑d ≤ x.ofLp d ∧ x.ofLp d ≤ a_Hi s 0 ↑d -/ exact outside c d e x hx
  --> hx : ∀ (d : Fin 3), a_Lo s 0 ↑d ≤ x.ofLp d ∧ x.ofLp d ≤ a_Hi s 0 ↑d
  refine tree (P := fun x => a_Gb s ≤ ∑ k ∈ range (a_Gn s), a_Gc s k * gs (a_Gg s k) x) (lo := a_Lo s) (hi := a_Hi s) (ch := a_Ch s) (ax := a_Ax s) (fun q hq h0 => ?_) (H.2.2.2.2.2.2.2.2.2.2.2.2.2.2.1 s hs) 0 a x hx
  --> q : ℕ;  hq : q < a_Gt s;  h0 : a_Ch s q = 0
  --> ⊢ ∀ (x : Space), (∀ (d : Fin 3), a_Lo s q ↑d ≤ x.ofLp d ∧ x.ofLp d ≤ a_Hi s q ↑d) → …
  have l := ((H.2.2.2.2.2.2.2.2.2.2.2.2.2.2.2.1 q (by omega) s hs).resolve_left (by omega)).resolve_left (by omega)
  --> l : a_Leaf s q ≤ 0
  exact box (n := a_Gd s q) (fun _ => Nat.succ_pos _) c (max3 l)
theorem a_T_rough {u : Fn} (hu : Trial u) : (a_Dl - a_K0) * ip u u - ∑ k ∈ range a_Nw, a_Wc k * a_F (a_N+k) 0 * pw (a_F (a_N+k) 0/π) * ip (a_Ph (a_N+k)) u^2 ≤ a_Th * TT u u + ip (fun x => a_Vv x * u x) u := by
  refine rough (F := fun k => a_F (a_N+k)) (a_T_v H) (fun i hi => H.2.1 _ (by have := H.1.2.1; omega)) H.2.2.2.2.1 (fun x => ?_) (fun x => ?_) hu
  --> x : Space  ⊢ ∑ i ∈ range a_Nw, a_Wc i * gs (a_F (a_N + i)) x ≤ a_Th
  · have := a_T_grid H 0 (by omega) x
    --> this : a_Gb 0 ≤ ∑ k ∈ range (a_Gn 0), a_Gc 0 k * gs (a_Gg 0 k) x
    unfold a_Gg at this; /-> this : a_Gb 0 ≤ ∑ k ∈ range (a_Gn 0), a_Gc 0 k * gs (fun d => if 0 = 0 then a_F (a_N + k) d else if 0 = 1 then if k < a_Nw then a_F (a_N + k) d else a_V (k - a_Nw) d else a_Om k d) x -/ simpa [a_Gb, a_Gn, a_Gc] using this
  --> x : Space  ⊢ a_Dl - a_K0 ≤ ∑ i ∈ range a_Nw, a_Wc i * a_F (a_N + i) 0 * gs (a_F (a_N + i)) x + a_Vv x
  · refine (a_T_grid H 1 (by omega) x).trans_eq ?_
    --> ⊢ ∑ k ∈ range (a_Gn 1), a_Gc 1 k * gs (a_Gg 1 k) x = …
    rw [show a_Gn 1 = a_Nw+a_Nv from rfl, sum_range_add]; unfold a_Gg
    --> ⊢ ∑ x_1 ∈ range a_Nw, a_Gc 1 x_1 * gs (fun d => if 1 = 0 then a_F (a_N + x_1) d else if 1 = 1 then if x_1 < a_Nw then a_F (a_N + x_1) d else a_V (x_1 - a_Nw) d else a_Om x_1 d) x + ∑ x_1 ∈ range a_Nv, a_Gc 1 (a_Nw + x_1) * gs (fun d => if 1 = 0 then a_F (a_N + (a_Nw + x_1)) d else if 1 = 1 then if a_Nw + x_1 < a_Nw then a_F (a_N + (a_Nw + x_1)) d else a_V (a_Nw + x_1 - a_Nw) d else a_Om (a_Nw + x_1) d) x = …
    congr 1 <;> exact sc fun k hk => by simp [a_Gc, hk]
theorem a_T_one {u : Fn} (hu : Trial u) : 0 ≤ a_Ka * TT u u + ip (fun y => a_Vv y * u y) u + a_K0 * ip u u + ∑ j ∈ range a_N, ∑ i ∈ range a_M, a_NN j i * (ip (a_Ph j) u * ip (a_Ph i) u) := by
  have nm := a_T_nm H
  --> nm : a_N ≤ a_M
  have t := a_T_ph H
  --> t : ∀ i < a_M, Trial (a_Ph i)
  have tn := a_T_pn H
  --> tn : ∀ i < a_N, Trial (a_Ph i)
  have p := H.2.1
  --> p : ∀ i < a_M, 0 < a_F i 0
  have pn i (hi : i < a_N) := p i (by omega)
  --> pn : ∀ i < a_N, 0 < a_F i 0
  have pv := a_T_Vp H
  --> pv : ∀ k < a_Nv, 0 < a_V k 0
  have hT : ∀ i < a_N, ∀ j < a_N, a_Kin i j = TT (a_Ph i) (a_Ph j) := fun i hi j hj => (TT_gs (pn i hi) (pn j hj)).symm
  obtain ⟨c, w, hw, rfl, o⟩ := tsplit H.2.2.2.2.2.2.2.2.2.2.2.2.2.2.2.2.2.1 tn hu
  --> c : ℕ → ℝ;  w : Space → ℝ;  hw : Trial w
  --> o : ∀ (d : ℕ → ℝ), TT (cb a_N a_Ph d) w = -a_Sg * ip (cb a_N a_Ph d) w
  --> hu : Trial fun y => w y + 1 * cb a_N a_Ph c y  ⊢ (long)
  have tb := tcb tn c
  --> tb : Trial (cb a_N a_Ph c)  ⊢ (long)
  obtain ⟨y, hy, hq⟩ := perp (F := a_F) (L := a_L) (S := a_S2) (T := a_T2) (q := a_Q) (Gt := a_GT) (ep := fun i => |0.00000001 * REP (a_F i) (a_F i) / (2*π)|) nm p hw o (fun i hi j hj => by rw [a_S2, a_T_S H i hi j hj]; rfl) (fun i hi j hj => by rw [a_T2, hT i hi j hj, a_T_Sn H i hi j hj]; rfl) (fun _ _ => rfl) H.2.2.2.2.2.2.2.2.2.2.2.2.2.2.2.2.2.2.1
    (fun i hi j hj => symfill (f := a_GTh) (M := fun i j => REP (a_F i) (a_F j) / (2*π) + (if i = j then |0.00000001 * REP (a_F i) (a_F i) / (2*π)| else 0) - ∑ a ∈ range a_N, a_Q i a * a_Q j a)
      (fun i _ j _ h => by rw [a_GTh, if_pos h]; rfl) (fun i j => by
        --> i✝ : ℕ;  hi : i✝ < a_M;  j✝ : ℕ;  hj : j✝ < a_M;  i j : ℕ
        --> ⊢ (REP (a_F i) (a_F j) / (2 * π) + if i = j then |1e-8 * REP (a_F i) (a_F i) / (2 * π)| else 0) - ∑ a ∈ range a_N, a_Q i a * a_Q j a = (REP (a_F j) (a_F i) / (2 * π) + if j = i then |1e-8 * REP (a_F j) (a_F j) / (2 * π)| else 0) - ∑ a ∈ range a_N, a_Q j a * a_Q i a
        by_cases e : i = j
        --> e : i = j
        · rw [e]
        --> e : ¬i = j
        · rw [if_neg e, if_neg (Ne.symm e), REP_comm]; congr 1; sring) hi hj) (fun _ => abs_nonneg _)
  --> y : ℕ → ℝ;  hy : ∀ j < a_M, ip (gs (a_F j)) w = lin a_M a_GT y j;  hq : quad a_M a_GT y ≤ TT w w
  --> ⊢ (long)
  replace hy : ∀ j < a_M, ip (a_Ph j) w = lin a_M a_GT y j := hy
  have l := locl (V := a_VF) (C := a_Cf) (V2 := a_V2) H.1.2.2.2.2.1 nm t (a_T_v H) hw c (a_T_S H) (fun a ha j hj => by
    --> a : ℕ;  ha : a < a_N;  j : ℕ;  hj : j < a_M  ⊢ a_VF a j = ip (fun y => a_Vv y * a_Ph a y) (a_Ph j)
    simp only [mul_comm (a_Vv _)]
    --> ⊢ a_VF a j = ip (fun y => a_Ph a y * a_Vv y) (a_Ph j)
    rw [a_Vv, a_Ph, gs_cb (pn a ha) pv, ip_cb (fun k hk => tg (PRp (pn a ha) (pv k hk))) (t j hj)]
    --> ⊢ a_VF a j = ∑ i ∈ range a_Nv, a_Vc i * KK (a_F a) (a_V i) * ip (gs (PR (a_F a) (a_V i))) (a_Ph j)
    exact sc fun k hk => by rw [a_Ph, ip_gs (PRp (pn a ha) (pv k hk)) (p j hj)]; rfl) (by
    --> ⊢ (ip (fun y => a_Vv y * cb a_N a_Ph c y) fun y => a_Vv y * cb a_N a_Ph c y) ≤ quad a_N a_V2 c
    refine (v2_le a_Mk pv tn c).trans_eq (quad_congr (fun i hi j hj => Eq.symm ?_) c)
    --> i : ℕ;  hi : i < a_N;  j : ℕ;  hj : j < a_N
    --> ⊢ a_V2 i j = ∑ k ∈ range a_Nv, ∑ l ∈ range (k + 1), if a_Mk k l = 0 then max 0 (two k l * a_Vc k * a_Vc l * KK (a_V k) (a_V l)) * ip (a_Ph i) (a_Ph j) else two k l * a_Vc k * a_Vc l * KK (a_V k) (a_V l) * ip (gs (PR (a_V k) (a_V l))) fun y => a_Ph i y * a_Ph j y
    revert i j; refine symfill' (f := a_V2h) (fun i hi j hj h => ?_) (fun i j => by simp only [ip_comm (a_Ph i), mul_comm (a_Ph i _)])
    --> h : j ≤ i  ⊢ a_V2h i j = …
    rw [a_V2h, if_pos h, a_Qe, a_QS]; simp only [sum_mul, mul_sum, ← sum_add_distrib]
    --> ⊢ ∑ x ∈ range a_Nv, ∑ x_1 ∈ range (x + 1), ((if a_Mk x x_1 = 0 then max 0 (a_QC x x_1) else 0) * a_S i j + kk (a_F i 0) (a_F i 1) (a_F i 2) (a_F i 3) (a_F j 0) (a_F j 1) (a_F j 2) (a_F j 3) * if a_Mk x x_1 = 0 then 0 else a_QA (a_Pc i j) x x_1 * rexp (a_QB (a_Pc i j) x x_1 * ds (a_QG x x_1 1 - a_BP i j 1) (a_QG x x_1 2 - a_BP i j 2) (a_QG x x_1 3 - a_BP i j 3))) = …
    refine sc fun k hk => sc fun l hl => ?_
    --> k : ℕ;  hk : k < a_Nv;  l : ℕ;  hl : l < k + 1
    --> ⊢ ((if a_Mk k l = 0 then max 0 (a_QC k l) else 0) * a_S i j + … * if a_Mk k l = 0 then 0 else a_QA (a_Pc i j) k l * rexp (a_QB (a_Pc i j) k l * ds (a_QG k l 1 - a_BP i j 1) (a_QG k l 2 - a_BP i j 2) (a_QG k l 3 - a_BP i j 3))) = …
    split_ifs with e
    --> e : a_Mk k l = 0  ⊢ max 0 (a_QC k l) * a_S i j + … * 0 = …
    · rw [a_T_Sn H i hi j hj, mul_zero, add_zero]; /-> ⊢ max 0 (a_QC k l) * ip (a_Ph i) (a_Ph j) = … -/ rfl
    --> e : ¬a_Mk k l = 0  ⊢ 0 * a_S i j + … * (a_QA (a_Pc i j) k l * …) = …
    rw [ip_comm]; simp only [a_Ph, gs_mul (pn i hi) (pn j hj)]
    --> ⊢ … = … * ip (fun y => KK (a_F i) (a_F j) * gs (PR (a_F i) (a_F j)) y) (gs (PR (a_V k) (a_V l)))
    rw [ip_smul, ip_comm, ip_gs (PRp (pv k hk) (pv l (by omega))) (PRp (pn i hi) (pn j hj)), a_QA, a_QB, if_neg e, if_neg e, H.2.2.2.2.2.2.2.2.2.2.2.2.2.2.2.2.2.2.2.1 i hi j hj, zero_mul, zero_add, mul_assoc (a_QC k l), mul_left_comm]
    --> ⊢ a_QC k l * (… * (pw (π / (a_QG k l 0 + (a_F i 0 + a_F j 0))) * rexp (-(a_QG k l 0 * (a_F i 0 + a_F j 0) / (a_QG k l 0 + (a_F i 0 + a_F j 0))) * …))) = … * (KK (a_F i) (a_F j) * OV (PR (a_V k) (a_V l)) (PR (a_F i) (a_F j)))
    rfl)
  --> l : quad a_N a_VF c + 2 * ∑ j ∈ range a_M, lin a_N a_Cf c j * ip (a_Ph j) w - a_Dl * ip w w + ip (fun y => a_Vv y * w y) w - a_Dl⁻¹ * (quad a_N a_V2 c + ∑ j ∈ range a_M, lin a_N a_Cf c j * lin a_N (fun b j => ∑ i ∈ range a_M, a_Cf b i * a_S j i - 2 * a_VF b j) c j) ≤ ip (fun y => a_Vv y * (w y + 1 * cb a_N a_Ph c y)) fun y => w y + 1 * cb a_N a_Ph c y
  --> ⊢ (long)
  have r := a_T_rough H hw
  --> r : (a_Dl - a_K0) * ip w w - ∑ k ∈ range a_Nw, a_Wc k * a_F (a_N + k) 0 * pw (a_F (a_N + k) 0 / π) * ip (a_Ph (a_N + k)) w ^ 2 ≤ a_Th * TT w w + ip (fun x => a_Vv x * w x) w
  --> ⊢ (long)
  have b := blocks (A := a_GT) (B := a_S) (Wm := a_Wm) (N := a_NN) (Y := a_YY) (X := a_XX) (H := a_HH) (fun _ _ => rfl) H.2.2.2.2.2.2.2.2.2.2.2.2.2.2.2.2.2.2.2.2.1 y c
  --> b : 0 ≤ quad a_M a_YY y + ∑ b ∈ range a_N, lin a_M a_XX y b * c b + quad a_N a_HH c + ∑ j ∈ range a_N, ∑ i ∈ range a_M, a_NN j i * ((lin a_M a_GT y j + lin a_N a_S c j) * (lin a_M a_GT y i + lin a_N a_S c i))
  --> ⊢ (long)
  have e0 j (hj : j < a_M) : lin a_M a_GT y j + lin a_N a_S c j = ip (a_Ph j) fun y => w y + 1 * cb a_N a_Ph c y := by
    rw [ip_comm, ip_add hw tb (t j hj), ip_comm, hy j hj, one_mul, ip_cb tn (t j hj)]; congr 1
    --> ⊢ lin a_N a_S c j = ∑ i ∈ range a_N, c i * ip (a_Ph i) (a_Ph j)
    exact sc fun i hi => by rw [a_T_S H i (by omega) j hj]
  rw [sc (n := a_N) (f := fun j => ∑ i ∈ range a_M, a_NN j i * _) fun j hj => sc fun i hi => by rw [e0 j (by omega), e0 i hi]] at b
  --> b : 0 ≤ … + ∑ i ∈ range a_N, ∑ i_1 ∈ range a_M, a_NN i i_1 * ((ip (a_Ph i) fun y => w y + 1 * cb a_N a_Ph c y) * ip (a_Ph i_1) fun y => w y + 1 * cb a_N a_Ph c y)
  --> ⊢ (long)
  have e1 : quad a_M a_YY y = (a_Ka - a_Th) * quad a_M a_GT y - ∑ k ∈ range a_Nw, a_Wc k * a_F (a_N+k) 0 * pw (a_F (a_N+k) 0/π) * ip (a_Ph (a_N+k)) w^2 := by
    rw [quad_congr (A := a_YY) (B := fun i j => (a_Ka-a_Th) * a_GT i j - ∑ k ∈ range a_Nw, a_GF i k * a_GT j (a_N+k)) (symfill' (f := a_YYh) (fun i _ j _ h => if_pos h) fun i j => by
      --> i j : ℕ
      --> ⊢ (a_Ka - a_Th) * a_GT i j - ∑ k ∈ range a_Nw, a_GF i k * a_GT j (a_N + k) = (a_Ka - a_Th) * a_GT j i - ∑ k ∈ range a_Nw, a_GF j k * a_GT i (a_N + k)
      rw [show a_GT i j = a_GT j i from ite_sym a_GTh i j]; congr 1; unfold a_GF; sring), quad_sub, quad_mul, quad_gram]
    --> ⊢ (a_Ka - a_Th) * quad a_M a_GT y - ∑ j ∈ range a_Nw, lin a_M a_GF y j * lin a_M (fun j k => a_GT j (a_N + k)) y j = …
    congr 1; refine sc fun k hk => ?_
    --> k : ℕ;  hk : k < a_Nw  ⊢ lin a_M a_GF y k * lin a_M (fun j k => a_GT j (a_N + k)) y k = …
    rw [hy _ (by have := H.1.2.1; omega), sq, ← mul_assoc]; congr 1
    --> ⊢ lin a_M a_GF y k = a_Wc k * a_F (a_N + k) 0 * pw (a_F (a_N + k) 0 / π) * lin a_M a_GT y (a_N + k)
    simp only [lin, a_GF, mul_sum]; /-> ⊢ ∑ i ∈ range a_M, y i * (a_GT i (a_N + k) * (a_Wc k * a_F (a_N + k) 0 * pw (a_F (a_N + k) 0 / π))) = ∑ i ∈ range a_M, … * (y i * a_GT i (a_N + k)) -/ sring
  have e2 : ∑ b ∈ range a_N, lin a_M a_XX y b * c b = 2 * ∑ j ∈ range a_M, lin a_N a_Cf c j * ip (a_Ph j) w + 2*(a_K0-a_Ka*a_Sg)*ip (cb a_N a_Ph c) w := by
    rw [lin_dot a_N a_M, ip_cb tn hw, mul_sum, mul_sum, ← sum_add_distrib]; refine sc fun b hb => ?_
    --> b : ℕ;  hb : b < a_N
    --> ⊢ lin a_M a_XX y b * c b = 2 * (c b * ∑ j ∈ range a_M, a_Cf b j * ip (a_Ph j) w) + 2 * (a_K0 - a_Ka * a_Sg) * (c b * ip (a_Ph b) w)
    rw [hy b (by omega), sc (g := fun j => lin a_M a_GT y j * a_Cf b j) fun j hj => by rw [hy j hj, mul_comm], lin_dot]
    --> ⊢ lin a_M a_XX y b * c b = 2 * (c b * ∑ i ∈ range a_M, y i * ∑ j ∈ range a_M, a_GT i j * a_Cf b j) + 2 * (a_K0 - a_Ka * a_Sg) * (c b * lin a_M a_GT y b)
    simp only [lin]; rw [sum_mul, mul_sum, mul_sum, mul_sum, mul_sum, ← sum_add_distrib]
    --> ⊢ ∑ i ∈ range a_M, y i * a_XX i b * c b = ∑ x ∈ range a_M, (2 * (c b * (y x * ∑ j ∈ range a_M, a_GT x j * a_Cf b j)) + 2 * (a_K0 - a_Ka * a_Sg) * (c b * (y x * a_GT x b)))
    exact sc fun i _ => by rw [a_XX]; /-> i : ℕ;  x✝ : i < a_M  ⊢ y i * (2 * ∑ j ∈ range a_M, a_GT i j * a_Cf b j + 2 * (a_K0 - a_Ka * a_Sg) * a_GT i b) * c b = 2 * (c b * (y i * ∑ j ∈ range a_M, a_GT i j * a_Cf b j)) + 2 * (a_K0 - a_Ka * a_Sg) * (c b * (y i * a_GT i b)) -/ ring
  have e3 : quad a_N a_HH c = a_Ka * TT (cb a_N a_Ph c) (cb a_N a_Ph c) + a_K0 * ip (cb a_N a_Ph c) (cb a_N a_Ph c) + quad a_N a_VF c - a_Dl⁻¹ * (quad a_N a_V2 c + ∑ j ∈ range a_M, lin a_N a_Cf c j * lin a_N a_CS c j) := by
    unfold a_HH; simp only [quad_add, quad_sub, quad_mul, quad_gram]
    --> ⊢ a_Ka * quad a_N a_Kin c + a_K0 * quad a_N a_S c + quad a_N a_VF c - 1 / a_Dl * … = a_Ka * TT (cb a_N a_Ph c) (cb a_N a_Ph c) + a_K0 * ip (cb a_N a_Ph c) (cb a_N a_Ph c) + quad a_N a_VF c - a_Dl⁻¹ * (quad a_N a_V2 c + ∑ j ∈ range a_M, lin a_N a_Cf c j * lin a_N a_CS c j)
    rw [TT_quad tn, ip_quad tn, quad_congr hT, quad_congr (a_T_Sn H), one_div]
  unfold a_CS at e3
  --> e3 : quad a_N a_HH c = … - a_Dl⁻¹ * (quad a_N a_V2 c + ∑ j ∈ range a_M, lin a_N a_Cf c j * lin a_N (fun b j => ∑ i ∈ range a_M, a_Cf b i * a_S j i - 2 * a_VF b j) c j)
  --> ⊢ (long)
  rw [TT_sq hw tb, ip_sq hw tb, o]
  linarith [mul_le_mul_of_nonneg_left hq H.2.2.2.2.2.2.2.2.2.2.2.2.1]
theorem a_T_fb (f) : a_Fb f < a_Nk := Nat.mod_lt _ H.1.2.2.1
theorem a_T_fe (f) : 0 < a_Fe f 0 := add_pos_of_pos_of_nonneg (H.2.2.2.2.2.2.2.2.2.1 _ (a_T_fb H f)).1 (H.2.2.2.2.2.2.2.2.2.1 _ (a_T_fb H f)).2.1
theorem a_T_gh : Trial a_Gh := tcb (fun j _ => tg (a_T_fe H j)) _
theorem a_T_mid (x y : Space) : a_Kx x y = ∑ n ∈ range a_Nk, exp (-a_Bt (a_Kb n) * ‖x-y‖^2) * (a_Kw n * gs (a_Om n) ((1/2:ℝ) • (x+y))) := by
  refine sc fun n _ => ?_
  --> n : ℕ;  x✝ : n < a_Nk
  --> ⊢ a_Kw n * (rexp (-a_Be n * ‖x - pt (a_Cen (a_Kc n))‖ ^ 2) * rexp (-a_Be n * ‖y - pt (a_Cen (a_Kc n))‖ ^ 2) * rexp (-a_Ta n * ‖x - y‖ ^ 2)) = …
  rw [mul_left_comm (rexp _)]; simp only [gs, ← exp_add, ns]; congr 2; simp [pt, a_Om, a_Ta]; ring
theorem a_T_kle (x y : Space) (h : x ≠ y) : a_Kx x y ≤ 1/‖x-y‖ + 0.000001 := by
  have p := norm_sub_pos_iff.2 h
  --> p : 0 < ‖x - y‖
  have a := Minorant.le (g := a_Me) ((minorant_poles 0 1 (by simp)).add (.sum fun j hj => minorant_gaussian (-a_Bw j) (H.2.2.2.1 j hj))) H.2.2.2.2.2.2.2.2.2.2.1 H.1.2.2.2.2.2 H.2.2.2.2.2.2.2.1.1.ge p (H.2.2.2.2.2.2.2.1.1.trans_le p.le) (.inl H.2.2.2.2.2.2.2.1.2)
  --> a : -1e-6 ≤ 0 / ‖x - y‖ ^ 2 + 1 / ‖x - y‖ + ∑ j ∈ range a_Nb, -a_Bw j * rexp (-a_Bt j * ‖x - y‖ ^ 2)
  have : a_Kx x y ≤ ∑ b ∈ range a_Nb, a_Bw b * exp (-a_Bt b * ‖x-y‖^2) := by
    rw [a_T_mid H, ← fiber (o := a_Kb) (K := a_Nb) fun n hn => (H.2.2.2.2.2.2.2.2.2.1 n hn).2.2.2]
    --> ⊢ (∑ a ∈ range a_Nb, ∑ j ∈ range a_Nk, if a_Kb j = a then rexp (-a_Bt (a_Kb j) * ‖x - y‖ ^ 2) * (a_Kw j * gs (a_Om j) ((1 / 2) • (x + y))) else 0) ≤ …
    refine sl fun b hb => ?_
    --> b : ℕ;  hb : b < a_Nb  ⊢ (∑ j ∈ range a_Nk, if a_Kb j = b then … else 0) ≤ …
    have g := mul_le_mul_of_nonneg_right (neg_le_neg (a_T_grid H (b+2) (by omega) ((1/2:ℝ) • (x+y)))) (exp_pos (-a_Bt b * ‖x-y‖^2)).le
    --> g : (-∑ k ∈ range (a_Gn (b + 2)), a_Gc (b + 2) k * gs (a_Gg (b + 2) k) ((1 / 2) • (x + y))) * rexp (-a_Bt b * ‖x - y‖ ^ 2) ≤ -a_Gb (b + 2) * rexp (-a_Bt b * ‖x - y‖ ^ 2)
    rw [show -a_Gb (b+2) = a_Bw b by simp [a_Gb], show a_Gn (b+2) = a_Nk by simp [a_Gn], ← sum_neg_distrib, sum_mul] at g
    --> g : ∑ i ∈ range a_Nk, -(a_Gc (b + 2) i * gs (a_Gg (b + 2) i) ((1 / 2) • (x + y))) * rexp (-a_Bt b * ‖x - y‖ ^ 2) ≤ a_Bw b * rexp (-a_Bt b * ‖x - y‖ ^ 2)
    refine le_trans (sl fun n _ => le_of_eq ?_) g
    --> n : ℕ;  x✝ : n < a_Nk
    --> ⊢ (if a_Kb n = b then rexp (-a_Bt (a_Kb n) * ‖x - y‖ ^ 2) * (a_Kw n * gs (a_Om n) ((1 / 2) • (x + y))) else 0) = -(a_Gc (b + 2) n * gs (a_Gg (b + 2) n) ((1 / 2) • (x + y))) * rexp (-a_Bt b * ‖x - y‖ ^ 2)
    unfold a_Gg; by_cases e : a_Kb n = b <;> simp [a_Gc, e]; /-> e : a_Kb n = b  ⊢ rexp (-(a_Bt b * ‖x - y‖ ^ 2)) * (a_Kw n * gs (a_Om n) (2⁻¹ • x + 2⁻¹ • y)) = a_Kw n * gs (fun d => a_Om n d) (2⁻¹ • x + 2⁻¹ • y) * rexp (-(a_Bt b * ‖x - y‖ ^ 2)) -/ ring
  simp only [neg_mul, sum_neg_distrib, zero_div] at a this; /-> a : -1e-6 ≤ 0 + 1 / ‖x - y‖ + -∑ x_1 ∈ range a_Nb, a_Bw x_1 * rexp (-(a_Bt x_1 * ‖x - y‖ ^ 2));  this : a_Kx x y ≤ ∑ x_1 ∈ range a_Nb, a_Bw x_1 * rexp (-(a_Bt x_1 * ‖x - y‖ ^ 2)) -/ linarith
theorem a_T_rad (y : Space) (hy : ∀ a, y ≠ pt (a_Cen a)) : a_Vv y + (a_K0 + a_E) ≤ a_U y + ∑ a ∈ range a_NC, a_Ep a * (1/‖y - pt (a_Cen a)‖^2) := by
  have p a := norm_sub_pos_iff.2 (hy a)
  --> p : ∀ (a : ℕ), 0 < ‖y - pt (a_Cen a)‖
  have k := sl fun a (ha : a < a_NC) => Minorant.le (g := a_Me) ((((minorant_poles (a_Ep a) (-a_Zt a) (by simpa using H.2.2.2.2.2.2.2.2.1 a ha)).add
    (mown a_Ny a_Hc a a_Y (a_Fe · 0) fun j _ => (a_T_fe H j).le)).add (mown a_Nk a_Kc a (fun j => -a_Kw j/2) (a_Om · 0) fun j hj => mul_nonneg zero_le_two (H.2.2.2.2.2.2.2.2.2.1 j hj).2.1)).add
    (mown a_Nv a_Vo a (fun j => -a_Vc j) (a_V · 0) fun j hj => (a_T_Vp H j hj).le)) (H.2.2.2.2.2.2.2.2.2.2.2.1 a ha) H.1.2.2.2.2.2 H.2.2.2.2.2.2.2.1.1.ge (p a) (H.2.2.2.2.2.2.2.1.1.trans_le (p a).le) (.inl H.2.2.2.2.2.2.2.1.2)
  --> k : ∑ i ∈ range a_NC, a_Rc i ≤ ∑ i ∈ range a_NC, (((a_Ep i / ‖y - pt (a_Cen i)‖ ^ 2 + -a_Zt i / ‖y - pt (a_Cen i)‖ + ∑ j ∈ range a_Ny, if a_Hc j = i then a_Y j * rexp (-a_Fe j 0 * ‖y - pt (a_Cen i)‖ ^ 2) else 0) + ∑ j ∈ range a_Nk, if a_Kc j = i then -a_Kw j / 2 * rexp (-a_Om j 0 * ‖y - pt (a_Cen i)‖ ^ 2) else 0) + ∑ j ∈ range a_Nv, if a_Vo j = i then -a_Vc j * rexp (-a_V j 0 * ‖y - pt (a_Cen i)‖ ^ 2) else 0)
  have n0 : 0 < a_NC := by unfold a_NC; /-> ⊢ 0 < 9 + a_Nc -/ omega
  simp only [sum_add_distrib] at k
  rw [fown (g := a_Fe) (cen := a_Cen) (o := a_Hc) (fun _ => Nat.mod_lt _ n0) (fun j hj => by simp [pt, a_Fe, hj]),
    fown (g := a_Om) (cen := a_Cen) (o := a_Kc) (fun _ => Nat.mod_lt _ n0) (fun j hj => rfl), fown (g := a_V) (cen := a_Cen) (o := a_Vo) (fun _ => Nat.mod_lt _ n0) (fun j hj => rfl)] at k
  --> k : ∑ i ∈ range a_NC, a_Rc i ≤ ∑ x ∈ range a_NC, a_Ep x / ‖y - pt (a_Cen x)‖ ^ 2 + ∑ x ∈ range a_NC, -a_Zt x / ‖y - pt (a_Cen x)‖ + ∑ j ∈ range a_Ny, a_Y j * gs (a_Fe j) y + ∑ j ∈ range a_Nk, -a_Kw j / 2 * gs (a_Om j) y + ∑ j ∈ range a_Nv, -a_Vc j * gs (a_V j) y
  rw [a_U, a_T_mid H, show (1/2:ℝ) • (y+y) = y by module]
  --> ⊢ a_Vv y + (a_K0 + a_E) ≤ a_Gh y - (∑ n ∈ range a_Nk, rexp (-a_Bt (a_Kb n) * ‖y - y‖ ^ 2) * (a_Kw n * gs (a_Om n) y)) / 2 - ∑ a ∈ range a_NC, a_Zt a / ‖y - pt (a_Cen a)‖ + …
  simp only [neg_div, neg_mul, sum_neg_distrib, div_mul_eq_mul_div, ← sum_div] at k
  --> k : ∑ i ∈ range a_NC, a_Rc i ≤ … + -∑ x ∈ range a_NC, a_Zt x / ‖y - pt (a_Cen x)‖ + … + -((∑ i ∈ range a_Nk, a_Kw i * gs (a_Om i) y) / 2) + -∑ x ∈ range a_Nv, a_Vc x * gs (a_V x) y
  simp only [mul_one_div]
  --> ⊢ a_Vv y + (a_K0 + a_E) ≤ … + ∑ x ∈ range a_NC, a_Ep x / ‖y - pt (a_Cen x)‖ ^ 2
  simp [a_Vv, a_Gh, cb, a_K0]; /-> ⊢ ∑ x ∈ range a_Nv, a_Vc x * gs (a_V x) y + ∑ a ∈ range a_NC, a_Rc a ≤ ∑ x ∈ range a_Ny, a_Y x * gs (a_Fe x) y - (∑ x ∈ range a_Nk, a_Kw x * gs (a_Om x) y) / 2 - … + … -/ linarith
theorem a_T_slow {E : Type} [NormedAddCommGroup E] [NormedSpace ℝ E] {a b : E → Space} (ha : Tempered a) (hb : Tempered b) : Tempered fun x => a_Kx (a x) (b x) := …  -- left out, as it's much like another proof
theorem a_T_wU : Weight a_U :=
  ((a_T_gh H).weight.sub ((a_T_slow H .id .id).weight.div_const 2)).sub (by fun_prop)
theorem a_T_form {u : Fn} (hu : Test u) : a_E * ∫ y, u y^2 ≤ form₁ a_U u u + ∑ j ∈ range a_N, ∑ i ∈ range a_M, a_NN j i * (ip (a_Ph j) u * ip (a_Ph i) u) := by
  have a := a_T_one H hu.trial
  --> a : 0 ≤ a_Ka * TT u u + ip (fun y => a_Vv y * u y) u + a_K0 * ip u u + ∑ j ∈ range a_N, ∑ i ∈ range a_M, a_NN j i * (ip (a_Ph j) u * ip (a_Ph i) u)
  have b := hardyc (a_T_v H) (a_T_wU H) (fun a ha => (H.2.2.2.2.2.2.2.2.1 a ha).elim le_of_lt fun h => h.1.ge) (a_T_rad H) hu
  --> b : (1 - 8 * ∑ a ∈ range a_NC, a_Ep a) * TT u u + ip (fun y => a_Vv y * u y) u + (a_K0 + a_E) * ip u u ≤ form₁ a_U u u
  simp only [sq]; change a_E * ip u u ≤ _
  --> ⊢ a_E * ip u u ≤ form₁ a_U u u + ∑ j ∈ range a_N, ∑ i ∈ range a_M, a_NN j i * (ip (a_Ph j) u * ip (a_Ph i) u)
  rw [a_Ka] at a; /-> a : 0 ≤ (1 - 8 * ∑ a ∈ range a_NC, a_Ep a) * TT u u + ip (fun y => a_Vv y * u y) u + a_K0 * ip u u + … -/ linarith
theorem a_T_pk : PosKernel a_KK := .sum fun n hn =>
  ((posKernel_rank_one (a_Ew n)).mul ((posKernel_gaussian (H.2.2.2.2.2.2.2.2.2.1 n (mem_range.1 hn)).1.le).comp a_Ex)).const_mul (H.2.2.2.2.2.2.2.2.2.1 n (mem_range.1 hn)).2.2.1.le
theorem a_T_k1 (x f) : a_KK (.inl x) (.inr f) = gs (a_Fe f) x := by
  obtain ⟨a,b,c,-⟩ := H.2.2.2.2.2.2.2.2.2.1 _ (a_T_fb H f)
  --> a : 0 < a_Ta (a_Fb f);  b : 0 ≤ a_Be (a_Fb f);  c : 0 < a_Kw (a_Fb f)
  simp only [a_KK, a_Ew, a_Ex, Sum.elim_inl, Sum.elim_inr, mul_ite, ite_mul, mul_zero, zero_mul, sum_ite_eq', mem_range, a_T_fb H f, if_true, id]
  --> ⊢ a_Kw (a_Fb f) * (rexp (-a_Be (a_Fb f) * ‖x - pt (a_Cen (a_Kc (a_Fb f)))‖ ^ 2) * a_Fs f * rexp (-a_Ta (a_Fb f) * ‖x - pt (a_Fp f)‖ ^ 2)) = gs (a_Fe f) x
  exact feat (A := a_Cen (a_Kc (a_Fb f))) a c rfl x
theorem a_T_k2 (f g) : a_KK (.inr f) (.inr g) = a_FG f g := by
  simp only [a_KK, a_Ew, a_Ex, Sum.elim_inr, mul_ite, ite_mul, mul_zero, zero_mul, sum_ite_eq', mem_range, a_T_fb H g, if_true, a_FG, npt, eq_comm (a := a_Fb g)]
  --> ⊢ (if a_Fb f = a_Fb g then a_Kw (a_Fb g) * (a_Fs f * a_Fs g * rexp (-a_Ta (a_Fb g) * ds (a_Fp f 1 - a_Fp g 1) (a_Fp f 2 - a_Fp g 2) (a_Fp f 3 - a_Fp g 3))) else 0) = if a_Fb f = a_Fb g then a_Kw (a_Fb f) * a_Fs f * a_Fs g * rexp (-a_Ta (a_Fb f) * ds (a_Fp f 1 - a_Fp g 1) (a_Fp f 2 - a_Fp g 2) (a_Fp f 3 - a_Fp g 3)) else 0
  split_ifs with e
  --> e : a_Fb f = a_Fb g
  --> ⊢ a_Kw (a_Fb g) * (a_Fs f * a_Fs g * rexp (-a_Ta (a_Fb g) * ds (a_Fp f 1 - a_Fp g 1) (a_Fp f 2 - a_Fp g 2) (a_Fp f 3 - a_Fp g 3))) = a_Kw (a_Fb f) * a_Fs f * a_Fs g * rexp (-a_Ta (a_Fb f) * ds (a_Fp f 1 - a_Fp g 1) (a_Fp f 2 - a_Fp g 2) (a_Fp f 3 - a_Fp g 3))
  · rw [e]; /-> ⊢ … = a_Kw (a_Fb g) * a_Fs f * a_Fs g * rexp (-a_Ta (a_Fb g) * …) -/ ring
  --> e : ¬a_Fb f = a_Fb g  ⊢ 0 = 0
  · rfl
theorem a_T_ix (o p) : a_Ix o p < a_N := Nat.mod_lt _ H.1.1
theorem a_T_xi (m) {n} (h : a_N ≤ n) : cb n a_Ph (a_XD m) = cb a_Nx (fun p => gs (a_F (a_Ix (m/a_Nm) p))) (a_X m) := scatter fun p => (a_T_ix H _ p).trans_le h
theorem a_T_ho (o) {n} (h : a_N ≤ n) : cb n a_Ph (a_HD o) = cb a_Nh (fun p => gs (a_F (a_Ix o p))) (a_H o) := scatter fun p => (a_T_ix H _ p).trans_le h
theorem a_T_many {ψ} (S : St ψ) : ∑ j ∈ range a_N, ∑ i ∈ range a_M, a_NN j i * gam ψ (a_Ph j) (a_Ph i) - a_Cst ≤
    (∫ x : Config 18, (∑ i, ∑ j, a_Kx (x i) (x j) - 2 * ∑ i, a_Gh (x i) + a_GH) * ψ x^2) / 2 := by
  have nm := a_T_nm H
  --> nm : a_N ≤ a_M
  have t := a_T_ph H
  --> t : ∀ i < a_M, Trial (a_Ph i)
  have tn := a_T_pn H
  --> tn : ∀ i < a_N, Trial (a_Ph i)
  have tx m : Trial (a_Xi m) := tcb tn _
  have th m : Trial (a_Ho m) := tcb tn _
  have tm m : Trial (a_Gm m) := tcb (fun _ _ => tg (a_T_fe H _)) _
  have pi' o p := H.2.1 _ ((a_T_ix H o p).trans_le nm)
  --> pi' : ∀ (o p : ℕ), 0 < a_F (a_Ix o p) 0
  have pp o j p : 0 < a_PG o j p 0 := PRp (a_T_fe H _) (pi' o p)
  have te s o j : Trial (a_Ee s o j) := tcb (fun _ _ => tg (pp ..)) _
  obtain ⟨cr, bes⟩ := bessel' (a_T_pk H) .inl a_MM a_Nf a_Ny a_C (fun m j => .inr (a_Fi (m/a_Nm) j)) a_Y .inr
  --> cr : ℕ → ℝ
  simp only [gr, a_T_k1 H, a_T_k2 H] at bes
  have r := rpa S (g := a_Gm) (χ := a_Xi) (h := fun m => a_Ho (m/a_Nm)) (Kf := fun x => ∑ i, ∑ j, a_Kx (x i) (x j)) (G := a_G) (Z := a_Z) (GH := a_GH) (fun m _ => tm m) (fun m _ => tx m) (fun m _ => th _) (a_T_gh H)
    (Tempered.slow (.sum _ fun i _ => .sum _ fun j _ => a_T_slow H (by fun_prop) (by fun_prop))) bes H.2.2.2.2.2.2.2.2.2.2.2.2.2.2.2.2.1
  refine le_trans ?_ r
  --> ⊢ … ≤ ∑ m ∈ range a_MM, (gam ψ (fun y => a_Gm m y * a_Xi m y) (a_Ho (m / a_Nm)) - gam ψ (fun y => a_Gm m y * a_Ho (m / a_Nm) y) (a_Xi m) - ip (a_Ho (m / a_Nm)) (a_Ho (m / a_Nm)) * gam ψ (a_Xi m) (a_Xi m) - (∑ l ∈ range a_MM, a_Z m l * (ip (a_Xi m) (a_Xi l) * gam ψ (a_Ho (m / a_Nm)) (a_Ho (l / a_Nm)) - ip (a_Ho (m / a_Nm)) (a_Ho (l / a_Nm)) * gam ψ (a_Xi m) (a_Xi l))) / 2)
  have ipn (c d) : ip (cb a_N a_Ph c) (cb a_N a_Ph d) = ∑ j ∈ range a_N, d j * ∑ i ∈ range a_N, c i * a_S j i := by
    rw [ip_comm, ip_cb tn (tcb tn _)]; refine sc fun j hj => ?_
    --> j : ℕ;  hj : j < a_N  ⊢ d j * ip (a_Ph j) (cb a_N a_Ph c) = d j * ∑ i ∈ range a_N, c i * a_S j i
    rw [ip_cb' tn (tn j hj)]; congr 1; /-> ⊢ ∑ i ∈ range a_N, c i * ip (a_Ph j) (a_Ph i) = ∑ i ∈ range a_N, c i * a_S j i -/ exact sc fun i hi => by rw [a_T_Sn H j hj i hi]
  have sx m l : ip (a_Xi m) (a_Xi l) = a_Sx m l := ipn ..
  have sh m l : ip (a_Ho m) (a_Ho l) = a_Sh m l := ipn ..
  have ee s o j : a_Ee s o j = fun y => gs (a_Fe (a_Fi o j)) y * cb (a_Pn s) (fun p => gs (a_F (a_Ix o p))) (a_PX s o j) y := (gs_cb (a_T_fe H _) (fun p _ => pi' o p) _).symm
  have eg s o : ∀ j < a_Nf, ∀ k < a_Nf, a_EG s o j k = ip (a_Ee s o j) (a_Ee s o k) := symfill' (f := a_Eh s o) (fun j _ k _ h => by
    --> s o j : ℕ;  x✝¹ : j < a_Nf;  k : ℕ;  x✝ : k < a_Nf;  h : k ≤ j
    --> ⊢ a_Eh s o j k = ip (a_Ee s o j) (a_Ee s o k)
    rw [a_Eh, if_pos h, a_Ee, ip_cb (fun _ _ => tg (pp ..)) (te ..)]; refine sc fun p _ => ?_
    --> p : ℕ;  x✝ : p < a_Pn s
    --> ⊢ a_PC s o j p * ∑ q ∈ range (a_Pn s), a_PC s o k q * ov (a_PG o j p 0) (a_PG o j p 1) (a_PG o j p 2) (a_PG o j p 3) (a_PG o k q 0) (a_PG o k q 1) (a_PG o k q 2) (a_PG o k q 3) = a_PC s o j p * ip (gs (a_PG o j p)) (a_Ee s o k)
    rw [a_Ee, ip_cb' (fun _ _ => tg (pp ..)) (tg (pp ..))]; simp only [ip_gs (pp ..) (pp ..)]; rfl) fun _ _ => ip_comm ..
  have ef s o : ∀ i < a_M, ∀ j, a_EF s o i j = ip (a_Ph i) (a_Ee s o j) := fun i hi j => by
    --> s o i : ℕ;  hi : i < a_M;  j : ℕ  ⊢ a_EF s o i j = ip (a_Ph i) (a_Ee s o j)
    rw [a_Ee, ip_cb' (fun _ _ => tg (pp ..)) (t i hi)]; simp only [a_Ph, ip_gs (H.2.1 i hi) (pp ..)]; /-> ⊢ a_EF s o i j = ∑ x ∈ range (a_Pn s), a_PC s o j x * OV (a_F i) (a_PG o j x) -/ rfl
  have f1 o (ho : o < a_NH) : gam ψ (a_Ho o) (cb a_M a_Ph (a_D1 o)) - a_E1 o * gam ψ (a_Ho o) (a_Ho o) - a_R1 o / (2*a_E1 o) ≤ ∑ k ∈ range a_Nm, gam ψ (fun y => a_Gm (o*a_Nm+k) y * a_Xi (o*a_Nm+k) y) (a_Ho o) := by
    have a := (abs_le.1 (fit S t (te 0 o) (th o) (H.2.2.2.2.2.1 o ho) (a_T_S H) (eg 0 o) (ef 0 o) (fun _ => 1) (a_D1 o))).1
    --> a : -(a_E1 o * gam ψ (a_Ho o) (a_Ho o) + (∑ j ∈ range a_Nf, ∑ k ∈ range a_Nf, 1 * a_EG 0 o j k * 1 + ∑ i ∈ range a_M, a_D1 o i * (∑ k ∈ range a_M, a_D1 o k * a_S i k - 2 * ∑ j ∈ range a_Nf, 1 * a_EF 0 o i j)) / (2 * a_E1 o)) ≤ gam ψ (cb a_Nf (a_Ee 0 o) fun x => 1) (a_Ho o) - gam ψ (a_Ho o) (cb a_M a_Ph (a_D1 o))
    have e : cb a_Nf (a_Ee 0 o) (fun _ => 1) = cb a_Nm (fun k y => a_Gm (o*a_Nm+k) y * a_Xi (o*a_Nm+k) y) fun _ => 1 := by
      ext y; simp only [a_Xi, a_T_xi H _ le_rfl]
      --> y : Space
      --> ⊢ cb a_Nf (a_Ee 0 o) (fun x => 1) y = cb a_Nm (fun k y => a_Gm (o * a_Nm + k) y * cb a_Nx (fun p => gs (a_F (a_Ix ((o * a_Nm + k) / a_Nm) p))) (a_X (o * a_Nm + k)) y) (fun x => 1) y
      simp only [cb, ee, a_Gm, one_mul, a_PX, a_Pn, if_true]
      --> ⊢ ∑ x ∈ range a_Nf, gs (a_Fe (a_Fi o x)) y * ∑ x_1 ∈ range a_Nx, (∑ k ∈ range a_Nm, a_C (o * a_Nm + k) x * a_X (o * a_Nm + k) x_1) * gs (a_F (a_Ix o x_1)) y = ∑ x ∈ range a_Nm, (∑ x_1 ∈ range a_Nf, a_C (o * a_Nm + x) x_1 * gs (a_Fe (a_Fi ((o * a_Nm + x) / a_Nm) x_1)) y) * ∑ x_1 ∈ range a_Nx, a_X (o * a_Nm + x) x_1 * gs (a_F (a_Ix ((o * a_Nm + x) / a_Nm) x_1)) y
      symm; rw [sc fun k hk => by rw [dv hk, sum_mul_sum], sum_comm]; refine sc fun j _ => ?_
      --> j : ℕ;  x✝ : j < a_Nf
      --> ⊢ ∑ x ∈ range a_Nm, ∑ j_1 ∈ range a_Nx, a_C (o * a_Nm + x) j * gs (a_Fe (a_Fi o j)) y * (a_X (o * a_Nm + x) j_1 * gs (a_F (a_Ix o j_1)) y) = gs (a_Fe (a_Fi o j)) y * ∑ x ∈ range a_Nx, (∑ k ∈ range a_Nm, a_C (o * a_Nm + k) j * a_X (o * a_Nm + k) x) * gs (a_F (a_Ix o x)) y
      rw [sum_comm]; simp only [mul_sum, sum_mul]; /-> ⊢ ∑ y_1 ∈ range a_Nx, ∑ x ∈ range a_Nm, … * (a_X (o * a_Nm + x) y_1 * gs (a_F (a_Ix o y_1)) y) = ∑ x ∈ range a_Nx, ∑ i ∈ range a_Nm, gs (a_Fe (a_Fi o j)) y * (a_C (o * a_Nm + i) j * a_X (o * a_Nm + i) x * gs (a_F (a_Ix o x)) y) -/ sring
    --> e : (cb a_Nf (a_Ee 0 o) fun x => 1) = cb a_Nm (fun k y => a_Gm (o * a_Nm + k) y * a_Xi (o * a_Nm + k) y) fun x => 1
    rw [e, gam_cb (fun _ _ => tmul (tm _) (tx _))] at a
    --> a : … ≤ ∑ i ∈ range a_Nm, 1 * gam ψ (fun y => a_Gm (o * a_Nm + i) y * a_Xi (o * a_Nm + i) y) (a_Ho o) - …
    simp only [one_mul, mul_one] at a; rw [a_R1]; linarith
  have f2 m (hm : m < a_MM) : gam ψ (fun y => a_Gm m y * a_Ho (m/a_Nm) y) (a_Xi m) - gam ψ (a_Xi m) (cb a_M a_Ph (a_D2 m)) ≤ a_E2 m * gam ψ (a_Xi m) (a_Xi m) + a_R2 m / (2*a_E2 m) := by
    have a := (abs_le.1 (fit S t (te 1 (m/a_Nm)) (tx m) (H.2.2.2.2.2.2.1 m hm) (a_T_S H) (eg 1 _) (ef 1 _) (a_C m) (a_D2 m))).2
    --> a : gam ψ (cb a_Nf (a_Ee 1 (m / a_Nm)) (a_C m)) (a_Xi m) - gam ψ (a_Xi m) (cb a_M a_Ph (a_D2 m)) ≤ a_E2 m * gam ψ (a_Xi m) (a_Xi m) + (∑ j ∈ range a_Nf, ∑ k ∈ range a_Nf, a_C m j * a_EG 1 (m / a_Nm) j k * a_C m k + ∑ i ∈ range a_M, a_D2 m i * (∑ k ∈ range a_M, a_D2 m k * a_S i k - 2 * ∑ j ∈ range a_Nf, a_C m j * a_EF 1 (m / a_Nm) i j)) / (2 * a_E2 m)
    have e : cb a_Nf (a_Ee 1 (m/a_Nm)) (a_C m) = fun y => a_Gm m y * a_Ho (m/a_Nm) y := by
      ext y; rw [a_Ho, a_T_ho H _ le_rfl, a_Gm, cb, cb, sum_mul]; /-> y : Space  ⊢ ∑ i ∈ range a_Nf, a_C m i * a_Ee 1 (m / a_Nm) i y = ∑ i ∈ range a_Nf, a_C m i * gs (a_Fe (a_Fi (m / a_Nm) i)) y * cb a_Nh (fun p => gs (a_F (a_Ix (m / a_Nm) p))) (a_H (m / a_Nm)) y -/ exact sc fun j _ => by rw [ee, mul_assoc]; /-> j : ℕ;  x✝ : j < a_Nf  ⊢ a_C m j * (fun y => gs (a_Fe (a_Fi (m / a_Nm) j)) y * cb (a_Pn 1) … (a_PX 1 (m / a_Nm) j) y) y = a_C m j * (gs (a_Fe (a_Fi (m / a_Nm) j)) y * cb a_Nh (fun p => gs (a_F (a_Ix (m / a_Nm) p))) (a_H (m / a_Nm)) y) -/ rfl
    rw [e] at a; /-> a : gam ψ (fun y => a_Gm m y * a_Ho (m / a_Nm) y) (a_Xi m) - … ≤ … -/ exact a
  have g1 := sl f1
  --> g1 : ∑ i ∈ range a_NH, (gam ψ (a_Ho i) (cb a_M a_Ph (a_D1 i)) - a_E1 i * gam ψ (a_Ho i) (a_Ho i) - a_R1 i / (2 * a_E1 i)) ≤ ∑ i ∈ range a_NH, ∑ k ∈ range a_Nm, gam ψ (fun y => a_Gm (i * a_Nm + k) y * a_Xi (i * a_Nm + k) y) (a_Ho i)
  have g2 := sl f2
  --> g2 : ∑ i ∈ range a_MM, (gam ψ (fun y => a_Gm i y * a_Ho (i / a_Nm) y) (a_Xi i) - gam ψ (a_Xi i) (cb a_M a_Ph (a_D2 i))) ≤ ∑ i ∈ range a_MM, (a_E2 i * gam ψ (a_Xi i) (a_Xi i) + a_R2 i / (2 * a_E2 i))
  have g3 := sl (n := a_Nr) fun r _ => gam_le S (tcb tn (a_Mv r))
  --> g3 : ∑ i ∈ range a_Nr, gam ψ (cb a_N a_Ph (a_Mv i)) (cb a_N a_Ph (a_Mv i)) ≤ ∑ i ∈ range a_Nr, 2 * ip (cb a_N a_Ph (a_Mv i)) (cb a_N a_Ph (a_Mv i))
  rw [← flat a_NH a_Nm fun m o => gam ψ (fun y => a_Gm m y * a_Xi m y) (a_Ho o), ← a_MM] at g1
  --> g1 : … ≤ ∑ m ∈ range a_MM, gam ψ (fun y => a_Gm m y * a_Xi m y) (a_Ho (m / a_Nm))
  have lx m : cb a_M a_Ph (a_XD m) = a_Xi m := by rw [a_Xi, a_T_xi H _ nm, a_T_xi H _ le_rfl]
  have lh m : cb a_M a_Ph (a_HD m) = a_Ho m := by rw [a_Ho, a_T_ho H _ nm, a_T_ho H _ le_rfl]
  simp only [a_NN, add_mul, sub_mul, sum_add_distrib, sum_sub_distrib, trr tn t, a_LX, a_LH, lam_sub t, lam_mul t, lam_sum t, cb_cut nm, lam_add t, lx, lh, sx, sh]
  simp only [← a_Xi.eq_1, ← a_Ho.eq_1, a_Cst, a_Zh, a_Zx, mul_sub, sum_sub_distrib, div_mul_eq_mul_div, ← sum_div, mul_assoc, sum_add_distrib, ipn] at g1 g2 g3 ⊢
  --> g1 : ∑ x ∈ range a_NH, gam ψ (a_Ho x) (cb a_M a_Ph (a_D1 x)) - ∑ x ∈ range a_NH, a_E1 x * gam ψ (a_Ho x) (a_Ho x) - ∑ x ∈ range a_NH, a_R1 x / (2 * a_E1 x) ≤ …
  --> g2 : ∑ x ∈ range a_MM, gam ψ (fun y => a_Gm x y * a_Ho (x / a_Nm) y) (a_Xi x) - ∑ x ∈ range a_MM, gam ψ (a_Xi x) (cb a_M a_Ph (a_D2 x)) ≤ ∑ x ∈ range a_MM, a_E2 x * gam ψ (a_Xi x) (a_Xi x) + ∑ x ∈ range a_MM, a_R2 x / (2 * a_E2 x)
  --> g3 : … ≤ ∑ x ∈ range a_Nr, 2 * ∑ j ∈ range a_N, a_Mv x j * ∑ i ∈ range a_N, a_Mv x i * a_S j i
  --> ⊢ (long)
  linarith
theorem a_T_all {ψ} (S : St ψ) : a_Lb + a_T * VN ≤ (molecule 18 9 nuclei).energy ψ + a_T * AA ψ := by
  have a := a_T_many H S
  --> a : ∑ j ∈ range a_N, ∑ i ∈ range a_M, a_NN j i * gam ψ (a_Ph j) (a_Ph i) - a_Cst ≤ (∫ (x : Config 18), (∑ i, ∑ j, a_Kx (x i) (x j) - 2 * ∑ i, a_Gh (x i) + a_GH) * ψ x ^ 2) / 2
  have b := liftN S (a_T_nm H) (a_T_ph H) (a_T_wU H) fun u => a_T_form H
  --> b : 18 * a_E ≤ ∑ i, ((∫ (x : Config 18), gradSqOf i ψ x) / 2 + ∫ (x : Config 18), a_U (x i) * ψ x ^ 2) + ∑ j ∈ range a_N, ∑ i ∈ range a_M, a_NN j i * gam ψ (a_Ph j) (a_Ph i)
  have c := assemble S (U := a_U) (K := a_Kx) (g := a_Gh) (GH := a_GH) (t := a_T) (a_T_wU H) (a_T_gh H) (fun i j => (a_T_slow H (by fun_prop) (by fun_prop)).slow)
    (fun x y => (a_T_pk H).symm (.inl x) (.inl y)) (a_T_kle H) fun y => by
      --> y : Space
      --> ⊢ a_U y = a_Gh y - a_Kx y y / 2 - (∑ a ∈ range 8, nZ a / ‖y - pt (nR a)‖ + a_T / ‖y - pt (nR 8)‖)
      rw [a_U, a_NC, sum_range_add, sum_eq_zero (s := range a_Nc) fun a _ => by rw [a_Zt, if_neg (by omega), if_neg (by omega), zero_div], add_zero, sum_range_succ]
      --> ⊢ a_Gh y - a_Kx y y / 2 - (∑ x ∈ range 8, a_Zt x / ‖y - pt (a_Cen x)‖ + a_Zt 8 / ‖y - pt (a_Cen 8)‖) = …
      congr 1
  --> c : ∑ i, ((∫ (x : Config 18), gradSqOf i ψ x) / 2 + ∫ (x : Config 18), a_U (x i) * ψ x ^ 2) + (∫ (x : Config 18), (∑ i, ∑ j, a_Kx (x i) (x j) - 2 * ∑ i, a_Gh (x i) + a_GH) * ψ x ^ 2) / 2 + (nnr 8 - a_GH / 2 - 153e-6 + a_T * VN) ≤ (molecule 18 9 nuclei).energy ψ + a_T * AA ψ
  rw [a_Lb]; /-> ⊢ nnr 8 + 18 * a_E - a_GH / 2 - a_Cst - 153e-6 + a_T * VN ≤ (molecule 18 9 nuclei).energy ψ + a_T * AA ψ -/ linarith
end W
end
end

-- Module Main
def Main.Facts : Prop :=
  (((0 : ℝ) < Numerics.«a_T») ∧ ((Numerics.«b_T» < (0 : ℝ)) ∧ (((Numerics.«h_E» + (0.00000001 : ℝ)) ≤ (Numerics.«a_Lb» + (Numerics.«a_T» * (Numerics.«vn» - (-(3.580220 : ℝ)))))) ∧ ((Numerics.«h_E» + (0.00000001 : ℝ)) ≤ (Numerics.«b_Lb» + (Numerics.«b_T» * (Numerics.«vn» - ((1.689624 : ℝ) - (0.00000001 : ℝ))))))))) ∧
  True
theorem Facts.SideB (h : _root_.Facts) : SideB.Facts := …  -- left out, as it's much like another proof
theorem Facts.HF (h : _root_.Facts) : HF.Facts :=
  ⟨h.2.2.2.2.2.2.2.2.2.2.2.2.2.2.2.2.2.2.2.2.2.1, h.2.2.2.2.2.2.2.2.2.2.2.2.2.2.2.2.2.2.2.2.2.2.1, trivial⟩
theorem Facts.SideA (h : _root_.Facts) : SideA.Facts :=
  ⟨h.2.2.2.2.2.2.2.2.2.2.2.2.2.2.2.2.2.2.2.2.2.2.2.1, h.2.2.2.2.2.2.2.2.2.2.2.2.2.2.2.2.2.2.2.2.2.2.2.2.1, h.2.2.2.2.2.2.2.2.2.2.2.2.2.2.2.2.2.2.2.2.2.2.2.2.2.1, h.2.2.2.2.2.2.2.2.2.2.2.2.2.2.2.2.2.2.2.2.2.2.2.2.2.2.1, h.2.2.2.2.2.2.2.2.2.2.2.2.2.2.2.2.2.2.2.2.2.2.2.2.2.2.2.1, h.2.2.2.2.2.2.2.2.2.2.2.2.2.2.2.2.2.2.2.2.2.2.2.2.2.2.2.2.1, h.2.2.2.2.2.2.2.2.2.2.2.2.2.2.2.2.2.2.2.2.2.2.2.2.2.2.2.2.2.1, h.2.2.2.2.2.2.2.2.2.2.2.2.2.2.2.2.2.2.2.2.2.2.2.2.2.2.2.2.2.2.1, h.2.2.2.2.2.2.2.2.2.2.2.2.2.2.2.2.2.2.2.2.2.2.2.2.2.2.2.2.2.2.2.1, h.2.2.2.2.2.2.2.2.2.2.2.2.2.2.2.2.2.2.2.2.2.2.2.2.2.2.2.2.2.2.2.2.1, h.2.2.2.2.2.2.2.2.2.2.2.2.2.2.2.2.2.2.2.2.2.2.2.2.2.2.2.2.2.2.2.2.2.1, h.2.2.2.2.2.2.2.2.2.2.2.2.2.2.2.2.2.2.2.2.2.2.2.2.2.2.2.2.2.2.2.2.2.2.1, h.2.2.2.2.2.2.2.2.2.2.2.2.2.2.2.2.2.2.2.2.2.2.2.2.2.2.2.2.2.2.2.2.2.2.2.1, h.2.2.2.2.2.2.2.2.2.2.2.2.2.2.2.2.2.2.2.2.2.2.2.2.2.2.2.2.2.2.2.2.2.2.2.2.1, h.2.2.2.2.2.2.2.2.2.2.2.2.2.2.2.2.2.2.2.2.2.2.2.2.2.2.2.2.2.2.2.2.2.2.2.2.2.1, h.2.2.2.2.2.2.2.2.2.2.2.2.2.2.2.2.2.2.2.2.2.2.2.2.2.2.2.2.2.2.2.2.2.2.2.2.2.2.1, h.2.2.2.2.2.2.2.2.2.2.2.2.2.2.2.2.2.2.2.2.2.2.2.2.2.2.2.2.2.2.2.2.2.2.2.2.2.2.2.1, h.2.2.2.2.2.2.2.2.2.2.2.2.2.2.2.2.2.2.2.2.2.2.2.2.2.2.2.2.2.2.2.2.2.2.2.2.2.2.2.2.1, h.2.2.2.2.2.2.2.2.2.2.2.2.2.2.2.2.2.2.2.2.2.2.2.2.2.2.2.2.2.2.2.2.2.2.2.2.2.2.2.2.2.1, h.2.2.2.2.2.2.2.2.2.2.2.2.2.2.2.2.2.2.2.2.2.2.2.2.2.2.2.2.2.2.2.2.2.2.2.2.2.2.2.2.2.2.1, h.2.2.2.2.2.2.2.2.2.2.2.2.2.2.2.2.2.2.2.2.2.2.2.2.2.2.2.2.2.2.2.2.2.2.2.2.2.2.2.2.2.2.2.1, trivial⟩
theorem Facts.Main (h : _root_.Facts) : Main.Facts :=
  ⟨h.2.2.2.2.2.2.2.2.2.2.2.2.2.2.2.2.2.2.2.2.2.2.2.2.2.2.2.2.2.2.2.2.2.2.2.2.2.2.2.2.2.2.2.2.1, trivial⟩
section
open QM Numerics W in
theorem enclose (a : SideA.Facts) (b : SideB.Facts) (h : HF.Facts) (m : Main.Facts) : quantity ∈ Set.Icc (-3.580220) (1.689624-0.00000001) := by
  obtain ⟨p,q,r,s⟩ := m.1
  --> p : 0 < a_T;  q : b_T < 0;  r : h_E + 1e-8 ≤ a_Lb + a_T * (vn - -3.580220)
  --> s : h_E + 1e-8 ≤ b_Lb + b_T * (vn - (1.689624 - 1e-8))
  rw [show vn = VN from rfl] at r s
  --> r : h_E + 1e-8 ≤ a_Lb + a_T * (VN - -3.580220)
  --> s : h_E + 1e-8 ≤ b_Lb + b_T * (VN - (1.689624 - 1e-8))
  refine (regular_molecule 18 9 nuclei).groundValue_mem_of_tilt (A := AA) (U := h_E+0.00000001) (by linarith [upper h]) p (neg_pos.2 q) (fun ψ S => ?_) fun ψ S => ?_
  --> ψ : (Fin 18 → Space) → ℝ;  S : (molecule 18 9 nuclei).IsState ψ
  --> ⊢ h_E + 1e-8 + a_T * -3.580220 ≤ (molecule 18 9 nuclei).energy ψ + a_T * AA ψ
  · linarith [a_T_all a (ψ := ψ) ⟨⟨S.1,S.2.1⟩,S.2.2.1,S.2.2.2⟩]
  --> ψ : (Fin 18 → Space) → ℝ;  S : (molecule 18 9 nuclei).IsState ψ
  --> ⊢ h_E + 1e-8 - -b_T * (1.689624 - 1e-8) ≤ (molecule 18 9 nuclei).energy ψ - -b_T * AA ψ
  · linarith [b_T_all b (ψ := ψ) ⟨⟨S.1,S.2.1⟩,S.2.2.1,S.2.2.2⟩]

theorem main : Facts → Claim (-3.580220) ∧ ¬Claim (1.689624) := fun h => by
  --> ⊢ Claim (-3.580220) ∧ ¬Claim 1.689624
  obtain ⟨a,b⟩ := enclose h.SideA h.SideB h.HF h.Main
  --> a : -3.580220 ≤ quantity;  b : quantity ≤ 1.689624 - 1e-8
  exact ⟨a, fun c => by unfold Claim at c; /-> c : 1.689624 ≤ quantity  ⊢ False -/ linarith⟩
end
```
